# BeBH₃⁺: inverse square: bounds proved in Lean

## Problem

I want rigorous lower and upper bounds on the electrons' inverse square distance from a nucleus in the ground state of the cluster BeBH₃⁺. That is the mean of Σ 1/rᵢ², where rᵢ is electron i's distance from the hydrogen nucleus at (-0.541, 0.087, 1.955), in bohr⁻². The Hamiltonian is the nonrelativistic Coulomb one, with fixed point nuclei, whose positions the Lean file below gives in bohr. If the lowest level is degenerate, I want the least value over its real wave functions.

## Result

The exact value is between 0 and 36.0262.

## The claim in Lean 4

```lean
import Mathlib

open MeasureTheory

abbrev Space := EuclideanSpace ℝ (Fin 3)

/-- `N` quantum particles: their masses, their potential energy, and a condition on their wave function. -/
structure Particles (N : ℕ) where
  mass : Fin N → ℝ
  potential : (Fin N → Space) → ℝ
  Allowed : ((Fin N → Space) → ℝ) → Prop

def Particles.IsState {N : ℕ} (S : Particles N) (ψ : (Fin N → Space) → ℝ) : Prop :=
  ContDiff ℝ (⊤ : ℕ∞) ψ ∧ HasCompactSupport ψ ∧ S.Allowed ψ ∧ ∫ x, ψ x ^ 2 = 1

noncomputable def kinetic {N : ℕ} (mass : Fin N → ℝ) (ψ : (Fin N → Space) → ℝ)
    (x : Fin N → Space) : ℝ :=
  ∑ i, ∑ k, fderiv ℝ ψ x (Pi.single i (EuclideanSpace.single k 1)) ^ 2 / (2 * mass i)

noncomputable def Particles.energy {N : ℕ} (S : Particles N) (ψ : (Fin N → Space) → ℝ) : ℝ :=
  ∫ x, (kinetic S.mass ψ x + S.potential x * ψ x ^ 2)

noncomputable def Particles.groundEnergy {N : ℕ} (S : Particles N) : ℝ :=
  sInf (S.energy '' {ψ | S.IsState ψ})

/-- The Pauli principle for electrons, of which the first `up` have spin up and the rest spin down. -/
def Pauli {N : ℕ} (up : ℕ) (ψ : (Fin N → Space) → ℝ) : Prop :=
  ∀ i j : Fin N, i ≠ j → (i.val < up ↔ j.val < up) → ∀ x, ψ (x ∘ Equiv.swap i j) = -ψ x

/-- The Coulomb energy of electrons at `x`, among nuclei given as (charge, position). -/
noncomputable def coulomb {N : ℕ} (nuclei : List (ℝ × Space)) (x : Fin N → Space) : ℝ :=
  ∑ i, ((∑ j ∈ Finset.Iio i, 1 / ‖x i - x j‖) - (nuclei.map fun n => n.1 / ‖x i - n.2‖).sum)

/-- The Coulomb repulsion of the nuclei, with each pair counted once. -/
noncomputable def nuclearRepulsion : List (ℝ × Space) → ℝ
  | [] => 0
  | n :: rest => (rest.map fun m => n.1 * m.1 / ‖n.2 - m.2‖).sum + nuclearRepulsion rest

/-- `N` electrons, `up` of them with spin up, among fixed nuclei. -/
noncomputable def molecule (N up : ℕ) (nuclei : List (ℝ × Space)) : Particles N where
  mass _ := 1
  potential x := coulomb nuclei x + nuclearRepulsion nuclei
  Allowed := Pauli up

/-- The same particles, with a further condition on their wave function. -/
def Particles.restrict {N : ℕ} (S : Particles N) (P : ((Fin N → Space) → ℝ) → Prop) : Particles N :=
  { S with Allowed := fun ψ => S.Allowed ψ ∧ P ψ }

/-- The same particles, with `V` added to their potential energy. -/
def Particles.perturb {N : ℕ} (S : Particles N) (V : (Fin N → Space) → ℝ) : Particles N :=
  { S with potential := fun x => S.potential x + V x }

/-- The energy levels, by the min-max principle. They are counted from 0, with multiplicity. -/
noncomputable def Particles.level {N : ℕ} (S : Particles N) (k : ℕ) : ℝ :=
  sInf {E | ∃ ψ : Fin (k + 1) → (Fin N → Space) → ℝ, ∀ c : Fin (k + 1) → ℝ, ∑ a, c a ^ 2 = 1 →
    S.IsState (∑ a, c a • ψ a) ∧ S.energy (∑ a, c a • ψ a) ≤ E}

noncomputable def mean {N : ℕ} (f ψ : (Fin N → Space) → ℝ) : ℝ :=
  ∫ x, f x * ψ x ^ 2

/-- The value of `A` in the ground state, or its least value if there are several: the lower limit of
`A ψ` as the energy of `ψ` tends to the lowest. -/
noncomputable def Particles.groundValue {N : ℕ} (S : Particles N) (A : ((Fin N → Space) → ℝ) → ℝ) : ℝ :=
  sSup {a | ∃ ε > 0, ∀ ψ, S.IsState ψ → S.energy ψ ≤ S.groundEnergy + ε → a ≤ A ψ}

noncomputable def nuclei : List (ℝ × Space) :=
  [(5, !₂[-0.135, -1.175, 0]), (4, !₂[0.226, 2.221, 0]), (1, !₂[-0.541, 0.087, -1.955]),
   (1, !₂[-0.541, 0.087, 1.955]), (1, !₂[0.852, -3.178, 0])]

noncomputable def quantity : ℝ :=
  (molecule 11 6 nuclei).groundValue (mean fun x => ∑ i, 1 / ‖x i - !₂[-0.541, 0.087, 1.955]‖ ^ 2)

def Claim (bound : ℝ) : Prop :=
  bound ≤ quantity
```

## Numerical facts

These assertions were checked in ball arithmetic. The proof assumes them, as the proposition `Facts` about exact real numbers, with their definitions in the namespace `Numerics`. A body of `...` stands for an array in the certificate.

```python
@table(192000)
def l0(i:Nat)->Real:
    return 2.36*real(i)/192000
@table(192000)
def u0(i:Nat)->Real:
    return 2.36*(real(i)+1)/192000
@table(192000)
def l1(i:Nat)->Real:
    return min(min(l0(i)*l0(i),l0(i)*u0(i)),min(u0(i)*l0(i),u0(i)*u0(i)))
@table(192000)
def u1(i:Nat)->Real:
    return max(max(l0(i)*l0(i),l0(i)*u0(i)),max(u0(i)*l0(i),u0(i)*u0(i)))
def l2(i:Nat)->Real:
    return 3
def u2(i:Nat)->Real:
    return 3
def l3(i:Nat)->Real:
    return 5.56960000
def u3(i:Nat)->Real:
    return 5.56960000
@table(192000)
def l4(i:Nat)->Real:
    return l3(i)-u1(i)
@table(192000)
def u4(i:Nat)->Real:
    return u3(i)-l1(i)
@table(192000)
def l5(i:Nat)->Real:
    return min(min(l2(i)*l4(i),l2(i)*u4(i)),min(u2(i)*l4(i),u2(i)*u4(i)))
@table(192000)
def u5(i:Nat)->Real:
    return max(max(l2(i)*l4(i),l2(i)*u4(i)),max(u2(i)*l4(i),u2(i)*u4(i)))
@table(192000)
def l6(i:Nat)->Real:
    return exp(-(1/l5(i))) if 0.01<l5(i) else 0
@table(192000)
def u6(i:Nat)->Real:
    return exp(-(1/max(u5(i),0.01)))
@table(192000)
def l7(i:Nat)->Real:
    return exp(-(1/l5(i)))/u5(i)**2 if 0.01<l5(i) else 0
@table(192000)
def u7(i:Nat)->Real:
    return exp(-(1/u5(i)))/l5(i)**2 if 0.01<l5(i) else 6*max(u5(i),0.01)
def l8(i:Nat)->Real:
    return 0
def u8(i:Nat)->Real:
    return 0
@table(192000)
def l9(i:Nat)->Real:
    return min(min(l8(i)*l1(i),l8(i)*u1(i)),min(u8(i)*l1(i),u8(i)*u1(i)))
@table(192000)
def u9(i:Nat)->Real:
    return max(max(l8(i)*l1(i),l8(i)*u1(i)),max(u8(i)*l1(i),u8(i)*u1(i)))
@table(192000)
def l10(i:Nat)->Real:
    return exp(l9(i))
@table(192000)
def u10(i:Nat)->Real:
    return exp(u9(i))
def l11(i:Nat)->Real:
    return -0.25000000
def u11(i:Nat)->Real:
    return -0.25000000
# Left out here: 62 repetitive lines, which define l12, u12, l13, u13, l14, u14, l15, u15, l16, u16, l17, u17 and more.

def u23(i:Nat)->Real:
    return -9
# Left out here: 124 repetitive lines, which define l24, u24, l25, u25, l26, u26, l27, u27, l28, u28, l29, u29 and more.

@table(192000)
def l48(i:Nat)->Real:
    return l33(i)+l35(i)
@table(192000)
def u48(i:Nat)->Real:
    return u33(i)+u35(i)
# Left out here: 696 repetitive lines, which define l49, u49, l50, u50, l51, u51, l52, u52, l53, u53, l54, u54 and more.

@table(192000)
def l172(i:Nat)->Real:
    return 1/(sqrt(5.57950500)*(5.57950500-min(l1(i),5.57)))
@table(192000)
def u172(i:Nat)->Real:
    return 1/(sqrt(5.57950500)*(5.57950500-min(u1(i),5.57)))
# Left out here: 538 repetitive lines, which define l173, u173, l174, u174, l175, u175, l176, u176, l177, u177, l178, u178 and more.

@table(192000)
def l268(i:Nat)->Real:
    return 0
@table(192000)
def u268(i:Nat)->Real:
    return sqrt(u265(i))
@table(192000)
def l269(i:Nat)->Real:
    return min(min(l0(i)*l268(i),l0(i)*u268(i)),min(u0(i)*l268(i),u0(i)*u268(i)))
@table(192000)
def u269(i:Nat)->Real:
    return max(max(l0(i)*l268(i),l0(i)*u268(i)),max(u0(i)*l268(i),u0(i)*u268(i)))
@table(192000)
def l270(i:Nat)->Real:
    return l267(i)+l269(i)
@table(192000)
def u270(i:Nat)->Real:
    return u267(i)+u269(i)
def dw(i:Nat)->Real: ...
def df(i:Nat)->Real: ...
def dh(i:Nat)->Real: ...
def dk(i:Nat)->Real: ...
def dv(i:Nat)->Real: ...
@table(24001)
def rr(i:Nat)->Real:
    return 2.36*(real(i)+1)/24000
def ss(i:Nat)->Real:
    return dh(i)**2+dk(i)**2-10*df(i)
def pk(i:Nat,j:Nat)->Real:
    return df(i)+df(j)+2*(dh(i)*dh(j)+dk(i)*dk(j))
def tst(w:Real,b:Real,d:Real,m:Real)->Real:
    return max(27*b*w**2-4*m**3,min(w-2*b*d**3,w+b*d**3-m*d))
def sl(i:Nat)->Real:
    return 3.2751-ss(i//8)-dv(i//8)**2*u1(i)
assert all(0<=dw(i) and 0<=dv(i) and pk(i,24000)<=0 for i in range(24001)) and dv(24000)==0 and ss(24000)+0.17955<=3.2751
assert all((dw(i//8)<=0 or dw(i//8)<=l200(i)) and u270(i)<=sl(i)*l1(i) and u270(i)<=sl(i)*u1(i) for i in range(192000))
assert all(0<=tst(dw(i)+dw(j),dv(i)*dv(j),rr(i)+rr(j),pk(i,j)+dv(i)*dv(j)*(rr(i)**2+rr(j)**2)) for i in range(24000) for j in range(i+1))
```

The certificate's arrays, by value or by size: dw: 24001; df: 24001; dh: 24001; dk: 24001; dv: 24001.

## Proof

Comments that start with `-->` or `/->` are Lean's own output: what is new in the first goal and its hypotheses before the next tactic, apart from very long entries. In them, … is a subterm that hasn't changed since that goal or hypothesis was last shown.

```lean
noncomputable section
set_option maxHeartbeats 2000000
open Filter Topology
abbrev X := Fin 11 → Space
abbrev Sm (f:X→ℝ) := ContDiff ℝ (⊤:ℕ∞) f
def ee (i:Fin 11) (k:Fin 3):X := Pi.single i (EuclideanSpace.single k 1)
def D (i:Fin 11) (k:Fin 3) (f:X→ℝ) (x:X):ℝ := fderiv ℝ f x (ee i k)
@[fun_prop] lemma Dc {f} (h:ContDiff ℝ (⊤:ℕ∞) f) (i k):Continuous (D i k f) :=
 (h.continuous_fderiv (by simp)).clm_apply continuous_const
lemma hd {f} (h:Sm f) (i k x):HasDerivAt (fun s:ℝ=>f (x+s•ee i k)) (D i k f x) 0 :=
 (h.differentiable (by simp) x).hasFDerivAt.hasLineDerivAt _
lemma Dm {f g} (h:Sm f) (l:Sm g) (i k x):D i k (fun x=>f x*g x) x=D i k f x*g x+f x*D i k g x := by
 simpa using (hd (h.mul l) i k x).unique ((hd h i k x).mul (hd l i k x))
lemma Da {f g} (h:Sm f) (l:Sm g) (i k x):D i k (fun x=>f x+g x) x=D i k f x+D i k g x :=
 (hd (h.add l) i k x).unique ((hd h i k x).add (hd l i k x))
lemma Dk {f} (h:Sm f) (c:ℝ) (i k x):D i k (fun x=>c*f x) x=c*D i k f x :=
 (hd (contDiff_const.mul h) i k x).unique ((hd h i k x).const_mul c)
lemma Ds {f:Fin 11→X→ℝ} (h:∀j,Sm (f j)) (s:Finset (Fin 11)) (i k x):D i k (fun x=>∑j∈s,f j x) x=∑j∈s,D i k (f j) x :=
 (hd (ContDiff.sum fun j _=>h j) i k x).unique (HasDerivAt.fun_sum fun j _=>hd (h j) i k x)
lemma zz {f:X→ℝ} {x} (h:x∉tsupport f):f x=0 ∧ ∀i k,D i k f x=0 :=
 ⟨image_eq_zero_of_notMem_tsupport h,by simp [D,fderiv_of_notMem_tsupport ℝ h]⟩
structure Te (f:X→ℝ):Prop where
 s:ContDiff ℝ (⊤:ℕ∞) f
 c:HasCompactSupport f
lemma Te.i {f} (h:Te f) {g:X→ℝ} (c:Continuous g) (z:∀x,f x=0→(∀i k,D i k f x=0)→ g x=0):Integrable g :=
 c.integrable_of_hasCompactSupport (HasCompactSupport.intro h.c fun x hx=>z x (zz hx).1 (zz hx).2)
macro "ii " h:term:tactic => `(tactic|(have hs := Te.s $h; exact Te.i $h (by fun_prop) (by intro x a b; simp [a,b])))
lemma Te.m {f g} (h:Te f) (l:Sm g):Te (fun x=>g x*f x) := ⟨l.mul h.s,h.c.mul_left⟩
def HI (f:X→ℝ) (a:ℝ):Prop := Integrable f ∧ ∫x,f x=a
lemma hi {f:X→ℝ} (h:Integrable f):HI f (∫x,f x) := ⟨h,rfl⟩
lemma HI.add {f g a b} (h:HI f a) (l:HI g b):HI (fun x=>f x+g x) (a+b) := ⟨h.1.add l.1,by rw [integral_add h.1 l.1,h.2,l.2]⟩
lemma HI.sub {f g a b} (h:HI f a) (l:HI g b):HI (fun x=>f x-g x) (a-b) := ⟨h.1.sub l.1,by rw [integral_sub h.1 l.1,h.2,l.2]⟩
lemma HI.mul {f a} (h:HI f a) (c:ℝ):HI (fun x=>c*f x) (c*a) := ⟨h.1.const_mul c,by rw [integral_const_mul,h.2]⟩
lemma HI.sum {n} {f:Fin n→X→ℝ} {a:Fin n→ℝ} (h:∀i,HI (f i) (a i)):HI (fun x=>∑i,f i x) (∑i,a i) := …  -- left out, as it's much like another proof
lemma HI.ae {f g a b} (h:HI f a) (l:HI g b) (p:∀ᵐ x,f x≤g x):a≤b := h.2 ▸ l.2 ▸ integral_mono_ae h.1 l.1 p
lemma HI.le {f g a b} (h:HI f a) (l:HI g b) (p:∀x,f x≤g x):a≤b := h.ae l (.of_forall p)
lemma HI.eq {f g a b} (h:HI f a) (l:HI g b) (p:∀x,f x=g x):a=b := (h.le l fun x=>(p x).le).antisymm (l.le h fun x=>(p x).ge)
def kk (i:Fin 11) (f:X→ℝ) (x:X) := ∑k,D i k f x^2/2
def NN (f:X→ℝ) := ∫x,f x^2
lemma Te.n {f} (h:Te f):HI (fun x=>f x^2) (NN f) := hi (by ii h)
lemma Te.k {f} (h:Te f) (i):HI (kk i f) (∫x,kk i f x) := hi (by unfold kk;/-> ⊢ Integrable (fun x => ∑ k, D i k f x ^ 2 / 2) volume -/ ii h)
def loc (i:Fin 11) (G f:X→ℝ) (x:X) := ∑k,(G x^2*D i k f x^2/2+G x*D i k G x*f x*D i k f x)
lemma Te.l {f G} (h:Te f) (g:Sm G) (i):HI (loc i G f) (∫x,loc i G f x) := hi (by unfold loc;unfold Sm at g;/-> g : ContDiff ℝ (↑⊤) G  ⊢ Integrable (fun x => ∑ k, (G x ^ 2 * D i k f x ^ 2 / 2 + G x * D i k G x * f x * D i k f x)) volume -/ ii h)
lemma ibp {f} (h:Te f) (i k):HI (D i k f) 0 := by
 have a:Integrable (D i k f) := by ii h
 have b:Integrable f := h.s.continuous.integrable_of_hasCompactSupport h.c
 refine ⟨a,?_⟩
 --> ⊢ ∫ (x : X), D i k f x = 0
 have := integral_mul_fderiv_eq_neg_fderiv_mul_of_integrable (μ:=volume) (f:=fun _:X=>(1:ℝ)) (g:=f) (v:=ee i k) (by simp) (by simp only [one_mul];exact a) (by simpa using b) (by intros;fun_prop) (fun x _=>h.s.differentiable (by simp) x)
 --> this : ∫ (x : X), 1 * (fderiv ℝ f x) (ee i k) = -∫ (x : X), (fderiv ℝ (fun x => 1) x) (ee i k) * f x
 simpa [D] using this
lemma ric {f G} {Z:Fin 3→X→ℝ} (h:Te f) (g:Sm G) (z:∀k,Sm (Z k)) (i) {U:X→ℝ} (c:Continuous U)
 (u:∀x,U x≤∑k,(D i k G x*Z k x+G x*D i k (Z k) x-(D i k G x+2*Z k x)^2/2)):mean U f≤∫x,loc i G f x := by
 have a:Integrable (fun x=>U x*f x^2) := by ii h
 refine ((hi a).le ((h.l g i).add (HI.sum fun k=>ibp ((h.m h.s).m (g.mul (z k))) i k)) fun x=>?_).trans (by simp)
 --> x : X  ⊢ U x * f x ^ 2 ≤ loc i G f x + ∑ i_1, D i i_1 (fun x => G x * Z i_1 x * (f x * f x)) x
 refine (mul_le_mul_of_nonneg_right (u x) (sq_nonneg _)).trans ?_
 --> ⊢ (∑ k, (D i k G x * Z k x + G x * D i k (Z k) x - (D i k G x + 2 * Z k x) ^ 2 / 2)) * f x ^ 2 ≤ …
 rw [loc,←Finset.sum_add_distrib,Finset.sum_mul]
 --> ⊢ ∑ i_1, (D i i_1 G x * Z i_1 x + G x * D i i_1 (Z i_1) x - (D i i_1 G x + 2 * Z i_1 x) ^ 2 / 2) * f x ^ 2 ≤ ∑ x_1, (G x ^ 2 * D i x_1 f x ^ 2 / 2 + G x * D i x_1 G x * f x * D i x_1 f x + D i x_1 (fun x => G x * Z x_1 x * (f x * f x)) x)
 refine Finset.sum_le_sum fun k _=>?_
 --> k : Fin 3;  x✝ : k ∈ Finset.univ
 --> ⊢ (D i k G x * Z k x + G x * D i k (Z k) x - (D i k G x + 2 * Z k x) ^ 2 / 2) * f x ^ 2 ≤ G x ^ 2 * D i k f x ^ 2 / 2 + G x * D i k G x * f x * D i k f x + D i k (fun x => G x * Z k x * (f x * f x)) x
 rw [Dm (g.mul (z k)) (h.s.mul h.s),Dm g (z k),Dm h.s h.s]
 --> ⊢ … ≤ … + ((D i k G x * Z k x + G x * D i k (Z k) x) * (f x * f x) + G x * Z k x * (D i k f x * f x + f x * D i k f x))
 nlinarith [sq_nonneg (G x*D i k f x+(D i k G x+2*Z k x)*f x)]
lemma ns (y:Space):‖y‖^2=y 0^2+y 1^2+y 2^2 := by simp [EuclideanSpace.norm_sq_eq,Fin.sum_univ_three]
structure Co (i:Fin 11) (Y:X→Space):Prop where
 s:ContDiff ℝ (⊤:ℕ∞) Y
 e:∀x k (s:ℝ),Y (x+s•ee i k)=Y x+s•EuclideanSpace.single k 1
lemma co (i) (c:Space):Co i (fun x=>x i-c) := ⟨by fun_prop,by intros;simp [ee];/-> x✝ : X;  k✝ : Fin 3;  s✝ : ℝ  ⊢ x✝ i + s✝ • EuclideanSpace.single k✝ 1 - c = x✝ i - c + s✝ • EuclideanSpace.single k✝ 1 -/ abel⟩
lemma co2 {i j} (h:j≠i):Co i (fun x=>x i-x j) := ⟨by fun_prop,by intros;simp [ee,h];/-> x✝ : X;  k✝ : Fin 3;  s✝ : ℝ  ⊢ x✝ i + s✝ • EuclideanSpace.single k✝ 1 - x✝ j = x✝ i - x✝ j + s✝ • EuclideanSpace.single k✝ 1 -/ abel⟩
lemma Co.t {i Y} (h:Co i Y):Sm (fun x=>‖Y x‖^2) := h.s.norm_sq ℝ
lemma Co.y {i Y} (h:Co i Y) (k):Sm (fun x=>Y x k) := contDiff_euclidean.1 h.s k
lemma Co.dy {i Y} (h:Co i Y) (k x):HasDerivAt (fun s:ℝ=>Y (x+s•ee i k) k) 1 0 := by
 simpa [h.e] using (hasDerivAt_id' (0:ℝ)).const_add (Y x k)
lemma Co.dt {i Y} (h:Co i Y) (k x):HasDerivAt (fun s:ℝ=>‖Y (x+s•ee i k)‖^2) (2*Y x k) 0 := by
 simpa [h.e,EuclideanSpace.inner_single_right] using (((hasDerivAt_id' (0:ℝ)).smul_const (EuclideanSpace.single k (1:ℝ))).const_add (Y x)).norm_sq
def ep (n:ℕ):ℝ := 1/(n+1)
lemma epp (n):0<ep n := by unfold ep;positivity
lemma ept:Tendsto ep atTop (𝓝 0) := tendsto_one_div_add_atTop_nhds_zero_nat
lemma ae1 (i) (c:Space):∀ᵐ x:X,x i-c≠0 := by
 simp only [sub_ne_zero];/-> ⊢ ∀ᵐ (x : X), x i ≠ c -/ exact Measure.ae_eval_ne (fun _:Fin 11=>(volume:Measure Space)) i c
lemma ae2 {i j} (h:j≠i):∀ᵐ x:X,x i-x j≠0 := by
 let L:X→ₗ[ℝ]Space := (LinearMap.proj i:X→ₗ[ℝ]Space)-LinearMap.proj j
 refine measure_eq_zero_iff_ae_notMem.1 (Measure.addHaar_submodule volume L.ker fun e=>?_)
 --> e : L.ker = ⊤  ⊢ False
 have:ee i 0∈L.ker := by simp [e]
 simp [L,ee,h] at this
lemma hardy {f i Y} (h:Te f) (y:Co i Y) (ae:∀ᵐ x,Y x≠0):Integrable (fun x=>1/‖Y x‖^2*f x^2) ∧ ∫x,1/‖Y x‖^2*f x^2≤8*∫x,kk i f x := by
 have p n x:0<‖Y x‖^2+ep n := by have:=epp n;/-> this : 0 < ep n -/ positivity
 have s n:Sm (fun x=>1/(‖Y x‖^2+ep n)) := contDiff_const.div (y.t.add contDiff_const) fun x=>(p n x).ne'
 have I n:Integrable (fun x=>1/(‖Y x‖^2+ep n)*f x^2) := h.i ((s n).continuous.mul (h.s.continuous.pow 2)) (by intro x a _;/-> n : ℕ;  x : X;  a : f x = 0;  a✝ : ∀ (i : Fin 11) (k : Fin 3), D i k f x = 0  ⊢ 1 / (‖Y x‖ ^ 2 + ep n) * f x ^ 2 = 0 -/ simp [a])
 have b n:∫x,1/(‖Y x‖^2+ep n)*f x^2≤8*∫x,kk i f x := by
  have z k:Sm (fun x=>Y x k/(‖Y x‖^2+ep n)/4) := ((y.y k).div (y.t.add contDiff_const) fun x=>(p n x).ne').div_const 4
  have d k x:=(hd (z k) i k x).unique (((y.dy k x).div ((y.dt k x).add_const (ep n)) (p n _).ne').div_const 4)
  --> d : ∀ (k : Fin 3) (x : X), D i k (fun x => (Y x).ofLp k / (‖Y x‖ ^ 2 + ep n) / 4) x = (1 * (‖Y (x + 0 • ee i k)‖ ^ 2 + ep n) - (Y (x + 0 • ee i k)).ofLp k * (2 * (Y x).ofLp k)) / (‖Y (x + 0 • ee i k)‖ ^ 2 + ep n) ^ 2 / 4
  have o k x:D i k (fun _=>1) x=0 := by simp [D]
  --> o : ∀ (k : Fin 3) (x : X), D i k (fun x => 1) x = 0
  have:=ric h (G:=fun _=>1) contDiff_const z i (U:=fun x=>(1/8)*(1/(‖Y x‖^2+ep n))) (continuous_const.mul (s n).continuous) (fun x=>by
   --> x : X
   --> ⊢ 1 / 8 * (1 / (‖Y x‖ ^ 2 + ep n)) ≤ ∑ k, (D i k (fun x => 1) x * ((Y x).ofLp k / (‖Y x‖ ^ 2 + ep n) / 4) + 1 * D i k (fun x => (Y x).ofLp k / (‖Y x‖ ^ 2 + ep n) / 4) x - (D i k (fun x => 1) x + 2 * ((Y x).ofLp k / (‖Y x‖ ^ 2 + ep n) / 4)) ^ 2 / 2)
   simp only [d,o,zero_smul,add_zero,Fin.sum_univ_three]
   have:=p n x
   --> this : 0 < ‖Y x‖ ^ 2 + ep n  ⊢ (long)
   field_simp
   nlinarith [ns (Y x),epp n])
  --> this : mean (fun x => 1 / 8 * (1 / (‖Y x‖ ^ 2 + ep n))) f ≤ ∫ (x : X), loc i (fun x => 1) f x
  simp only [mean,mul_assoc,integral_const_mul,loc,o,one_pow,one_mul,zero_mul,add_zero] at this
  --> this : 1 / 8 * ∫ (a : Fin 11 → Space), 1 / (‖Y a‖ ^ 2 + ep n) * f a ^ 2 ≤ ∫ (x : X), ∑ x_1, D i x_1 f x ^ 2 / 2
  unfold kk;/-> ⊢ ∫ (x : X), 1 / (‖Y x‖ ^ 2 + ep n) * f x ^ 2 ≤ 8 * ∫ (x : X), ∑ k, D i k f x ^ 2 / 2 -/ linarith
 have T:∀ᵐ x,Tendsto (fun n=>1/(‖Y x‖^2+ep n)*f x^2) atTop (𝓝 (1/‖Y x‖^2*f x^2)) := ae.mono fun x hx=>by
  --> x : X;  hx : Y x ≠ 0
  --> ⊢ Tendsto (fun n => 1 / (‖Y x‖ ^ 2 + ep n) * f x ^ 2) atTop (𝓝 (1 / ‖Y x‖ ^ 2 * f x ^ 2))
  simpa using ((ept.const_add (‖Y x‖^2)).inv₀ (by simpa using hx)).mul_const (f x^2)
 have c:=y.s.continuous
 --> c : Continuous Y
 have c':=h.s.continuous
 --> c' : Continuous f
 have m:AEStronglyMeasurable (fun x=>1/‖Y x‖^2*f x^2) volume := Measurable.aestronglyMeasurable (by fun_prop)
 have P:0≤ᵐ[volume] (fun x=>1/‖Y x‖^2*f x^2) := .of_forall fun x=>by dsimp;/-> x : X  ⊢ 0 ≤ 1 / ‖Y x‖ ^ 2 * f x ^ 2 -/ positivity
 have L:∫⁻x,ENNReal.ofReal (1/‖Y x‖^2*f x^2)≤ENNReal.ofReal (8*∫x,kk i f x) := by
  rw [←lintegral_congr_ae (T.mono fun x t=>(ENNReal.tendsto_ofReal t).liminf_eq)]
  --> ⊢ ∫⁻ (a : X), liminf (fun a_1 => ENNReal.ofReal (1 / (‖Y a‖ ^ 2 + ep a_1) * f a ^ 2)) atTop ≤ …
  refine (lintegral_liminf_le' fun n=>(I n).aemeasurable.ennreal_ofReal).trans (liminf_le_of_frequently_le' (.of_forall fun n=>?_))
  --> n : ℕ
  --> ⊢ ∫⁻ (a : X), ENNReal.ofReal (1 / (‖Y a‖ ^ 2 + ep n) * f a ^ 2) ≤ ENNReal.ofReal (8 * ∫ (x : X), kk i f x)
  rw [←ofReal_integral_eq_lintegral_ofReal (I n) (.of_forall fun x=>by have:=p n x;dsimp;/-> x : X;  this : 0 < ‖Y x‖ ^ 2 + ep n  ⊢ 0 ≤ 1 / (‖Y x‖ ^ 2 + ep n) * f x ^ 2 -/ positivity)]
  --> ⊢ ENNReal.ofReal (∫ (x : X), 1 / (‖Y x‖ ^ 2 + ep n) * f x ^ 2) ≤ ENNReal.ofReal (8 * ∫ (x : X), kk i f x)
  exact ENNReal.ofReal_le_ofReal (b n)
 refine ⟨⟨m,(hasFiniteIntegral_iff_ofReal P).2 (L.trans_lt ENNReal.ofReal_lt_top)⟩,?_⟩
 --> ⊢ ∫ (x : X), 1 / ‖Y x‖ ^ 2 * f x ^ 2 ≤ 8 * ∫ (x : X), kk i f x
 rw [integral_eq_lintegral_of_nonneg_ae P m]
 --> ⊢ (∫⁻ (a : X), ENNReal.ofReal (1 / ‖Y a‖ ^ 2 * f a ^ 2)).toReal ≤ 8 * ∫ (x : X), kk i f x
 exact ENNReal.toReal_le_of_le_ofReal (by unfold kk;positivity) L
lemma coul {f i Y} (h:Te f) (y:Co i Y) (ae:∀ᵐ x,Y x≠0):∃a,HI (fun x=>1/‖Y x‖*f x^2) a ∧ 0≤a ∧ a≤(∫x,kk i f x)/100+200*NN f := by
 obtain ⟨a,b⟩:=hardy h y ae
 --> a : Integrable (fun x => 1 / ‖Y x‖ ^ 2 * f x ^ 2) volume
 --> b : ∫ (x : X), 1 / ‖Y x‖ ^ 2 * f x ^ 2 ≤ 8 * ∫ (x : X), kk i f x
 have J:=((hi a).mul (1/800)).add (h.n.mul 200)
 --> J : HI (fun x => 1 / 800 * (1 / ‖Y x‖ ^ 2 * f x ^ 2) + 200 * f x ^ 2) ((1 / 800 * ∫ (x : X), 1 / ‖Y x‖ ^ 2 * f x ^ 2) + 200 * NN f)
 have p x:1/‖Y x‖*f x^2≤1/800*(1/‖Y x‖^2*f x^2)+200*f x^2 := by
  linear_combination (1/800)*sq_nonneg ((1/‖Y x‖-400)*f x)
 have c:=y.s.continuous
 --> c : Continuous Y
 have c':=h.s.continuous
 --> c' : Continuous f
 have I:Integrable (fun x=>1/‖Y x‖*f x^2) := J.1.mono' (Measurable.aestronglyMeasurable (by fun_prop)) (.of_forall fun x=>by rw [Real.norm_of_nonneg (by positivity)];/-> x : X  ⊢ 1 / ‖Y x‖ * f x ^ 2 ≤ 1 / 800 * (1 / ‖Y x‖ ^ 2 * f x ^ 2) + 200 * f x ^ 2 -/ exact p x)
 exact ⟨_,hi I,by positivity,by linarith [(hi I).le J p]⟩
def vn (y:Space) := (nuclei.map fun n=>n.1/‖y-n.2‖).sum
lemma vnI {f} (h:Te f) (i):∃a,HI (fun x=>vn (x i)*f x^2) a ∧ 0≤a ∧ a≤12*((∫x,kk i f x)/100+200*NN f) := by
 choose a A B C using fun c=>coul h (co i c) (ae1 i c)
 --> a : Space → ℝ;  A : ∀ (c : Space), HI (fun x => 1 / ‖x i - c‖ * f x ^ 2) (a c)
 --> B : ∀ (c : Space), 0 ≤ a c;  C : ∀ (c : Space), a c ≤ (∫ (x : X), kk i f x) / 100 + 200 * NN f
 have (l:List (ℝ×Space)) (p:∀n∈l,0≤n.1):∃a,HI (fun x=>(l.map fun n=>n.1/‖x i-n.2‖).sum*f x^2) a ∧ 0≤a ∧ a≤(l.map Prod.fst).sum*((∫x,kk i f x)/100+200*NN f) := by
  induction l with
  --> p : ∀ n ∈ [], 0 ≤ n.1
  --> ⊢ ∃ a, HI (fun x => (List.map (fun n => n.1 / ‖x i - n.2‖) []).sum * f x ^ 2) a ∧ 0 ≤ a ∧ a ≤ (List.map Prod.fst []).sum * …
  | nil => exact ⟨0,by simp [HI]⟩
  | cons n l ih =>
   --> n : ℝ × Space
   --> ih : (∀ n ∈ l, 0 ≤ n.1) → ∃ a, HI (fun x => (List.map (fun n => n.1 / ‖x i - n.2‖) l).sum * f x ^ 2) a ∧ 0 ≤ a ∧ a ≤ (List.map Prod.fst l).sum * ((∫ (x : X), kk i f x) / 100 + 200 * NN f)
   --> p : ∀ n_1 ∈ n :: l, 0 ≤ n_1.1
   --> ⊢ ∃ a, HI (fun x => (List.map (fun n => n.1 / ‖x i - n.2‖) (n :: l)).sum * f x ^ 2) a ∧ 0 ≤ a ∧ a ≤ (List.map Prod.fst (n :: l)).sum * …
   obtain ⟨b,u,v,w⟩:=ih fun n h=>p n (by simp [h])
   --> b : ℝ;  u : HI (fun x => (List.map (fun n => n.1 / ‖x i - n.2‖) l).sum * f x ^ 2) b;  v : 0 ≤ b
   --> w : b ≤ (List.map Prod.fst l).sum * ((∫ (x : X), kk i f x) / 100 + 200 * NN f)
   have q:=p n (by simp)
   --> q : 0 ≤ n.1
   simp only [List.map_cons,List.sum_cons]
   --> ⊢ ∃ a, HI (fun x => (n.1 / ‖x i - n.2‖ + (List.map (fun n => n.1 / ‖x i - n.2‖) l).sum) * f x ^ 2) a ∧ 0 ≤ a ∧ a ≤ (n.1 + (List.map Prod.fst l).sum) * …
   refine ⟨n.1*a n.2+b,?_,by nlinarith [B n.2],by nlinarith [C n.2]⟩
   --> ⊢ HI (fun x => (n.1 / ‖x i - n.2‖ + (List.map (fun n => n.1 / ‖x i - n.2‖) l).sum) * f x ^ 2) (n.1 * a n.2 + b)
   convert ((A n.2).mul n.1).add u using 2;/-> x✝ : X  ⊢ (n.1 / ‖x✝ i - n.2‖ + (List.map (fun n => n.1 / ‖x✝ i - n.2‖) l).sum) * f x✝ ^ 2 = n.1 * (1 / ‖x✝ i - n.2‖ * f x✝ ^ 2) + (List.map (fun n => n.1 / ‖x✝ i - n.2‖) l).sum * f x✝ ^ 2 -/ ring
 have e:(nuclei.map Prod.fst).sum=12 := by norm_num [nuclei]
 rw [←e];/-> ⊢ ∃ a, HI (fun x => vn (x i) * f x ^ 2) a ∧ 0 ≤ a ∧ a ≤ (List.map Prod.fst nuclei).sum * … -/ exact this nuclei (by simp [nuclei])
abbrev M := molecule 11 6 nuclei
def E0 := M.groundEnergy-nuclearRepulsion nuclei
def V (x:X) := ∑i,((1/2)*∑j,1/‖x i-x j‖-vn (x i))
lemma Ve (x):M.potential x=V x+nuclearRepulsion nuclei := by
 have e (i j:Fin 11):1/‖x i-x j‖=(if j < i then 1/‖x i-x j‖ else 0)+(if i<j then 1/‖x j-x i‖ else 0) := by
  rcases lt_trichotomy i j with h|h|h
  --> h : i < j
  · simp [h,h.not_gt,norm_sub_rev]
  --> h : i = j
  · simp [h]
  --> h : j < i
  · simp [h,h.not_gt]
 have:=congrArg (fun f:Fin 11→Fin 11→ℝ=>∑i,∑j,f i j) (funext₂ e)
 --> this : ∑ i, ∑ j, 1 / ‖x i - x j‖ = ∑ i, ∑ j, ((if j < i then 1 / ‖x i - x j‖ else 0) + if i < j then 1 / ‖x j - x i‖ else 0)
 simp only [Finset.sum_add_distrib] at this
 --> this : ∑ i, ∑ j, 1 / ‖x i - x j‖ = (∑ x_1, ∑ x_2, if x_2 < x_1 then 1 / ‖x x_1 - x x_2‖ else 0) + ∑ x_1, ∑ x_2, if x_1 < x_2 then 1 / ‖x x_2 - x x_1‖ else 0
 rw [Finset.sum_comm (f:=fun i j=>if i<j then 1/‖x j-x i‖ else 0)] at this
 --> this : ∑ i, ∑ j, 1 / ‖x i - x j‖ = … + ∑ y, ∑ x_1, if x_1 < y then 1 / ‖x y - x x_1‖ else 0
 simp only [←Finset.sum_filter,Finset.filter_gt_eq_Iio] at this
 --> this : ∑ i, ∑ j, 1 / ‖x i - x j‖ = ∑ x_1, ∑ x_2 < x_1, 1 / ‖x x_1 - x x_2‖ + ∑ x_1, ∑ x_2 < x_1, 1 / ‖x x_1 - x x_2‖
 simp only [M,molecule,coulomb,V,vn,Finset.sum_sub_distrib,←Finset.mul_sum];/-> ⊢ ∑ x_1, ∑ j < x_1, 1 / ‖x x_1 - x j‖ - ∑ x_1, (List.map (fun n => n.1 / ‖x x_1 - n.2‖) nuclei).sum + nuclearRepulsion nuclei = 1 / 2 * ∑ i, ∑ j, 1 / ‖x i - x j‖ - ∑ x_1, (List.map (fun n => n.1 / ‖x x_1 - n.2‖) nuclei).sum + nuclearRepulsion nuclei -/ linarith
lemma rI {f} (h:Te f) (i j):∃a,HI (fun x=>1/‖x i-x j‖*f x^2) a ∧ 0≤a ∧ a≤(∫x,kk i f x)/100+200*NN f := by
 by_cases e:j=i
 --> e : j = i
 · exact ⟨0,by simp [e,HI],le_rfl,by unfold kk NN;/-> ⊢ 0 ≤ (∫ (x : X), ∑ k, D i k f x ^ 2 / 2) / 100 + 200 * ∫ (x : X), f x ^ 2 -/ positivity⟩
 --> e : ¬j = i
 exact coul h (co2 e) (ae2 e)
def TT (f:X→ℝ) := ∑i,∫x,kk i f x
def en (f:X→ℝ) (x:X) := ∑i,kk i f x+V x*f x^2-E0*f x^2
def Q (f:X→ℝ) := ∫x,en f x
lemma Te.qq {f} (h:Te f):HI (en f) (Q f) ∧ TT f/2-30000*NN f≤Q f+E0*NN f ∧ Q f+E0*NN f≤2*TT f+30000*NN f := by
 choose a A B C using vnI h
 --> a : Fin 11 → ℝ;  A : ∀ (i : Fin 11), HI (fun x => vn (x i) * f x ^ 2) (a i)
 --> B : ∀ (i : Fin 11), 0 ≤ a i
 --> C : ∀ (i : Fin 11), a i ≤ 12 * ((∫ (x : X), kk i f x) / 100 + 200 * NN f)
 choose b F G H using rI h
 --> b : Fin 11 → Fin 11 → ℝ;  F : ∀ (i j : Fin 11), HI (fun x => 1 / ‖x i - x j‖ * f x ^ 2) (b i j)
 --> G : ∀ (i j : Fin 11), 0 ≤ b i j
 --> H : ∀ (i j : Fin 11), b i j ≤ (∫ (x : X), kk i f x) / 100 + 200 * NN f
 have I:HI (en f) (TT f+∑i,((1/2)*∑j,b i j-a i)-E0*NN f) := by
  unfold en TT V
  --> ⊢ HI (fun x => ∑ i, kk i f x + (∑ i, (1 / 2 * ∑ j, 1 / ‖x i - x j‖ - vn (x i))) * f x ^ 2 - E0 * f x ^ 2) ((∑ i, ∫ (x : X), kk i f x) + ∑ i, (1 / 2 * ∑ j, b i j - a i) - E0 * NN f)
  simpa only [Finset.sum_mul,sub_mul,mul_assoc] using ((HI.sum h.k).add (HI.sum fun i=>((HI.sum (F i)).mul (1/2)).sub (A i))).sub (h.n.mul E0)
 refine ⟨hi I.1,?_⟩
 --> ⊢ TT f / 2 - 30000 * NN f ≤ Q f + E0 * NN f ∧ Q f + E0 * NN f ≤ 2 * TT f + 30000 * NN f
 have S {u v:Fin 11→ℝ} (p:∀i,u i≤v i):∑i,u i≤∑i,v i := Finset.sum_le_sum fun i _=>p i
 have b1:=S B;have b2:=S C;have b3:=S fun i=>S (G i);have b4:=S fun i=>S (H i)
 --> b1 : ∑ i, 0 ≤ ∑ i, a i;  b2 : ∑ i, a i ≤ ∑ i, 12 * ((∫ (x : X), kk i f x) / 100 + 200 * NN f)
 --> b3 : ∑ i, ∑ i, 0 ≤ ∑ i, ∑ i_1, b i i_1
 --> b4 : ∑ i, ∑ i_1, b i i_1 ≤ ∑ i, ∑ i_1, ((∫ (x : X), kk i f x) / 100 + 200 * NN f)
 have t:0≤TT f := by unfold TT kk;/-> ⊢ 0 ≤ ∑ i, ∫ (x : X), ∑ k, D i k f x ^ 2 / 2 -/ positivity
 have n:0≤NN f := by unfold NN;/-> ⊢ 0 ≤ ∫ (x : X), f x ^ 2 -/ positivity
 rw [Q,I.2]
 --> ⊢ TT f / 2 - 30000 * NN f ≤ TT f + ∑ i, (1 / 2 * ∑ j, b i j - a i) - E0 * NN f + E0 * NN f ∧ TT f + ∑ i, (1 / 2 * ∑ j, b i j - a i) - E0 * NN f + E0 * NN f ≤ 2 * TT f + 30000 * NN f
 simp only [TT,Finset.sum_const,Finset.card_fin,nsmul_eq_mul,Finset.sum_add_distrib,Finset.sum_sub_distrib,←Finset.mul_sum,←Finset.sum_div,Nat.cast_ofNat] at b1 b2 b3 b4 t ⊢
 --> t : 0 ≤ ∑ i, ∫ (x : X), kk i f x;  b1 : 11 * 0 ≤ ∑ i, a i
 --> b2 : ∑ i, a i ≤ 12 * ((∑ i, ∫ (x : X), kk i f x) / 100 + 11 * (200 * NN f))
 --> b3 : 11 * (11 * 0) ≤ ∑ i, ∑ i_1, b i i_1
 --> b4 : ∑ i, ∑ i_1, b i i_1 ≤ 11 * ((∑ i, ∫ (x : X), kk i f x) / 100 + 11 * (200 * NN f))
 --> ⊢ (∑ i, ∫ (x : X), kk i f x) / 2 - 30000 * NN f ≤ (∑ i, ∫ (x : X), kk i f x) + (1 / 2 * ∑ i, ∑ j, b i j - ∑ x, a x) - E0 * NN f + E0 * NN f ∧ (∑ i, ∫ (x : X), kk i f x) + (1 / 2 * ∑ i, ∑ j, b i j - ∑ x, a x) - E0 * NN f + E0 * NN f ≤ (2 * ∑ i, ∫ (x : X), kk i f x) + 30000 * NN f
 constructor <;> linarith
lemma Te.q {f} (h:Te f):HI (en f) (Q f) := h.qq.1
lemma ste {f} (h:M.IsState f):Te f := ⟨h.1,h.2.1⟩
lemma stn {f} (h:M.IsState f):NN f=1 := h.2.2.2
lemma stq {f} (h:M.IsState f):M.energy f=Q f+M.groundEnergy := by
 have:=((ste h).q.add ((ste h).n.mul M.groundEnergy)).2
 --> this : ∫ (x : X), (fun x => en f x + M.groundEnergy * f x ^ 2) x = Q f + M.groundEnergy * NN f
 rw [stn h,mul_one] at this
 --> this : ∫ (x : X), (fun x => en f x + M.groundEnergy * f x ^ 2) x = Q f + M.groundEnergy
 rw [←this,Particles.energy];congr 1;ext x
 --> x : Fin 11 → Space
 --> ⊢ kinetic M.mass f x + M.potential x * f x ^ 2 = (fun x => en f x + M.groundEnergy * f x ^ 2) x
 have:kinetic M.mass f x=∑i,kk i f x := by simp [kinetic,molecule,kk,D,ee]
 rw [this,Ve];unfold en E0;/-> ⊢ ∑ i, kk i f x + (V x + nuclearRepulsion nuclei) * f x ^ 2 = (fun x => ∑ i, kk i f x + V x * f x ^ 2 - (M.groundEnergy - nuclearRepulsion nuclei) * f x ^ 2 + M.groundEnergy * f x ^ 2) x -/ ring
lemma enk {f} (h:Sm f) (c:ℝ) (x):en (fun x=>c*f x) x=c^2*en f x := by
 simp only [en,kk,Dk h,mul_pow,mul_div_assoc,←Finset.mul_sum];/-> ⊢ c ^ 2 * ∑ i, ∑ i_1, D i i_1 f x ^ 2 / 2 + V x * (c ^ 2 * f x ^ 2) - E0 * (c ^ 2 * f x ^ 2) = c ^ 2 * (∑ i, ∑ k, D i k f x ^ 2 / 2 + V x * f x ^ 2 - E0 * f x ^ 2) -/ ring
lemma Qp {f} (h:Te f) (p:Pauli 6 f):0≤Q f := by
 have t f:0≤TT f := by unfold TT kk;positivity
 have n:0≤NN f := by unfold NN;positivity
 rcases n.eq_or_lt with n|n
 --> n : 0 = NN f
 · have:=h.qq.2.1;rw [←n] at this;/-> this : TT f / 2 - 30000 * 0 ≤ Q f + E0 * 0 -/ linarith [t f]
 --> n : 0 < NN f
 let c:=(√(NN f))⁻¹
 have l:=h.m (contDiff_const (c:=c))
 --> l : Te fun x => c * f x
 have s:M.IsState (fun x=>c*f x) := ⟨l.s,l.c,fun i j a b x=>by simp [p i j a b x],by
  --> ⊢ ∫ (x : Fin 11 → Space), (fun x => c * f x) x ^ 2 = 1
  simp only [mul_pow,integral_const_mul,c,inv_pow,Real.sq_sqrt n.le];/-> ⊢ (NN f)⁻¹ * ∫ (a : Fin 11 → Space), f a ^ 2 = 1 -/ exact inv_mul_cancel₀ n.ne'⟩
 have:M.groundEnergy≤M.energy (fun x=>c*f x) := csInf_le ⟨M.groundEnergy-E0-30000,by
  --> ⊢ M.groundEnergy - E0 - 30000 ∈ lowerBounds (M.energy '' {ψ | M.IsState ψ})
  rintro _ ⟨g,a,rfl⟩
  --> g : (Fin 11 → Space) → ℝ;  a : g ∈ {ψ | M.IsState ψ}  ⊢ M.groundEnergy - E0 - 30000 ≤ M.energy g
  have:=(ste a).qq.2.1;rw [stn a] at this;linarith [stq a,t g]⟩ ⟨_,s,rfl⟩
 simp only [stq s,Q,enk h.s,integral_const_mul,le_add_iff_nonneg_left] at this
 --> this : 0 ≤ c ^ 2 * ∫ (a : X), en f a
 exact nonneg_of_mul_nonneg_right this (by positivity)
def vi (i:Fin 11) (x:X) := ∑j,1/‖x i-x j‖-vn (x i)
lemma Te.v {f} (h:Te f) (i):HI (fun x=>vi i x*f x^2) (mean (vi i) f) := by
 choose a A _ using vnI h i
 --> a : ℝ;  A : HI (fun x => vn (x i) * f x ^ 2) a
 --> a✝ : 0 ≤ a ∧ a ≤ 12 * ((∫ (x : X), kk i f x) / 100 + 200 * NN f)
 choose b B _ using rI h i
 --> b : Fin 11 → ℝ;  B : ∀ (j : Fin 11), HI (fun x => 1 / ‖x i - x j‖ * f x ^ 2) (b j)
 --> a✝ : ∀ (j : Fin 11), 0 ≤ b j ∧ b j ≤ (∫ (x : X), kk i f x) / 100 + 200 * NN f
 exact hi (by simpa only [vi,sub_mul,Finset.sum_mul] using ((HI.sum B).sub A).1)
lemma Vi (i) (x y:X) (h:∀j,j≠i→x j=y j):V x-vi i x=V y-vi i y := by
 have e j:=h _ (Fin.succAbove_ne i j)
 --> e : ∀ (j : Fin 10), x (i.succAbove j) = y (i.succAbove j)
 simp only [V,vi,Fin.sum_univ_succAbove _ i,e,sub_self,Finset.sum_sub_distrib,Finset.sum_add_distrib,←Finset.mul_sum,norm_sub_rev (x i),norm_sub_rev (y i)];ring
def pe (s:Equiv.Perm (Fin 11)):X≃L[ℝ]X := (LinearEquiv.funCongrLeft ℝ Space s).toContinuousLinearEquiv
lemma Te.p {f} (h:Te f) (s:Equiv.Perm (Fin 11)):Te (fun x=>f (x∘s)) := ⟨h.s.comp (pe s).contDiff,h.c.comp_homeomorph (pe s).toHomeomorph⟩
lemma Dp {f} (h:Te f) (s:Equiv.Perm (Fin 11)) (i k x):D i k (fun x=>f (x∘s)) x=D (s.symm i) k f (x∘s) := by
 refine (hd (h.p s).s i k x).unique ?_
 --> ⊢ HasDerivAt (fun s_1 => f ((x + s_1 • ee i k) ∘ ⇑s)) (D ((Equiv.symm s) i) k f (x ∘ ⇑s)) 0
 have e (t:ℝ):(x+t•ee i k)∘s=x∘s+t•ee (s.symm i) k := by funext j;/-> j : Fin 11  ⊢ ((x + t • ee i k) ∘ ⇑s) j = (x ∘ ⇑s + t • ee ((Equiv.symm s) i) k) j -/ simp [ee,Pi.single_apply,Equiv.eq_symm_apply]
 simp only [e];/-> ⊢ HasDerivAt (fun s_1 => f (x ∘ ⇑s + s_1 • ee ((Equiv.symm s) i) k)) (D ((Equiv.symm s) i) k f (x ∘ ⇑s)) 0 -/ exact hd h.s _ _ _
lemma Qs {f} (h:Te f) (s:Equiv.Perm (Fin 11)):Q (fun x=>f (x∘s))=Q f := by
 have v (x:X):V (x∘s)=V x := Fintype.sum_equiv s _ _ fun i=>by
  --> x : X;  i : Fin 11
  --> ⊢ 1 / 2 * ∑ j, 1 / ‖(x ∘ ⇑s) i - (x ∘ ⇑s) j‖ - vn ((x ∘ ⇑s) i) = 1 / 2 * ∑ j, 1 / ‖x (s i) - x j‖ - vn (x (s i))
  simp only [Function.comp];/-> ⊢ 1 / 2 * ∑ x_1, 1 / ‖x (s i) - x (s x_1)‖ - vn (x (s i)) = 1 / 2 * ∑ j, 1 / ‖x (s i) - x j‖ - vn (x (s i)) -/ rw [Equiv.sum_comp s (fun j=>1/‖x (s i)-x j‖)]
 have e x:en (fun x=>f (x∘s)) x=en f (x∘s) := by
  simp only [en,v,kk,Dp h];/-> ⊢ ∑ i, ∑ x_1, D ((Equiv.symm s) i) x_1 f (x ∘ ⇑s) ^ 2 / 2 + V x * f (x ∘ ⇑s) ^ 2 - E0 * f (x ∘ ⇑s) ^ 2 = ∑ i, ∑ k, D i k f (x ∘ ⇑s) ^ 2 / 2 + V x * f (x ∘ ⇑s) ^ 2 - E0 * f (x ∘ ⇑s) ^ 2 -/ rw [Equiv.sum_comp s.symm (fun i=>∑k,D i k f (x∘s)^2/2)]
 simp only [Q,e]
 --> ⊢ ∫ (x : X), en f (x ∘ ⇑s) = ∫ (x : X), en f x
 exact ((volume_measurePreserving_piCongrLeft (fun _:Fin 11=>Space) s).symm).integral_comp' (en f)
def Pa (i:Fin 11) (f:X→ℝ) := ∀a b:Fin 11,a≠i→b≠i→a≠b→(a.val<6↔b.val<6)→∀x,f (x∘Equiv.swap a b)= -f x
lemma sqs (s:Finset (Fin 11)) (u:Fin 11→ℝ) (h:∀a b,a≠b→u a=0∨u b=0):(∑a∈s,u a)^2=∑a∈s,u a^2 := by
 simp only [sq,Finset.sum_mul_sum]
 --> ⊢ ∑ i ∈ s, ∑ j ∈ s, u i * u j = ∑ x ∈ s, u x * u x
 exact Finset.sum_congr rfl fun a m=>Finset.sum_eq_single_of_mem a m fun b _ n=>mul_eq_zero.2 (h a b n.symm)
open Equiv in
lemma anti {f i} (h:Te f) (p:Pa i f) (far:∀x∈tsupport f,∀j,j≠i→‖x j‖<‖x i‖):0≤Q f := by
 let S:=Finset.univ.filter fun j:Fin 11=>(j.val<6↔i.val<6)
 let c (j:Fin 11):ℝ:=if j=i then 1 else -1
 let F (j) (x:X):=c j*f (x∘swap i j)
 have t j:Te (F j) := (h.p _).m contDiff_const
 have T:Te (fun x=>∑j∈S,F j x) := ⟨ContDiff.sum fun j _=>(t j).s,by
  --> ⊢ HasCompactSupport fun x => ∑ j ∈ S, F j x
  generalize S=s
  --> s : Finset (Fin 11)  ⊢ HasCompactSupport fun x => ∑ j ∈ s, F j x
  induction s using Finset.induction with
  --> ⊢ HasCompactSupport fun x => ∑ j ∈ ∅, F j x
  | empty => exact HasCompactSupport.zero
  --> a : Fin 11;  n : a ∉ s;  ih : HasCompactSupport fun x => ∑ j ∈ s, F j x
  --> ⊢ HasCompactSupport fun x => ∑ j ∈ insert a s, F j x
  | insert a s n ih => simp only [Finset.sum_insert n];/-> ⊢ HasCompactSupport fun x => F a x + ∑ j ∈ s, F j x -/ exact (t a).c.add ih⟩
 have P:Pauli 6 (fun x=>∑j∈S,F j x) := by
  intro a b n e x
  --> a b : Fin 11;  n : a ≠ b;  e : ↑a < 6 ↔ ↑b < 6;  x : Fin 11 → Space
  --> ⊢ (fun x => ∑ j ∈ S, F j x) (x ∘ ⇑(swap a b)) = -(fun x => ∑ j ∈ S, F j x) x
  have ms j:j∈S↔(j.val<6↔i.val<6) := by simp [S]
  dsimp only;rw [←Finset.sum_neg_distrib]
  --> ⊢ ∑ j ∈ S, F j (x ∘ ⇑(swap a b)) = ∑ x_1 ∈ S, -F x_1 x
  refine Finset.sum_equiv (swap a b) (fun j=>by simp only [ms,swap_apply_def];grind) fun j m=>?_
  --> j : Fin 11;  m : j ∈ S  ⊢ F j (x ∘ ⇑(swap a b)) = -F ((swap a b) j) x
  rw [ms] at m
  --> m : ↑j < 6 ↔ ↑i < 6
  have key (a b:Fin 11) (n:a≠b) (e:a.val<6↔b.val<6):F a (x∘swap a b)= -F b x := by
   by_cases u:a=i
   --> u : a = i
   · subst u;/-> p : Pa a f;  far : ∀ x ∈ tsupport f, ∀ (j : Fin 11), j ≠ a → ‖x j‖ < ‖x a‖;  ms : ∀ (j : Fin 11), j ∈ S ↔ (↑j < 6 ↔ ↑a < 6);  m : ↑j < 6 ↔ ↑a < 6 -/ simp [F,c,n.symm]
   --> u : ¬a = i
   by_cases v:b=i
   --> v : b = i
   · subst v;/-> p : Pa b f;  far : ∀ x ∈ tsupport f, ∀ (j : Fin 11), j ≠ b → ‖x j‖ < ‖x b‖;  ms : ∀ (j : Fin 11), j ∈ S ↔ (↑j < 6 ↔ ↑b < 6);  m : ↑j < 6 ↔ ↑b < 6;  u : ¬a = b -/ simp [F,c,u,swap_comm,Function.comp_def]
   --> v : ¬b = i
   simp only [F,c,if_neg u,if_neg v]
   --> ⊢ -1 * f ((x ∘ ⇑(swap a b)) ∘ ⇑(swap i a)) = -(-1 * f (x ∘ ⇑(swap i b)))
   rw [←mul_neg,←p a b u v n e];congr 2;funext l;simp only [Function.comp];congr 1
   --> l : Fin 11  ⊢ (swap a b) ((swap i a) l) = (swap i b) ((swap a b) l)
   clear * - u v n;grind
  by_cases u:j=a
  --> u : j = a
  · rw [u,swap_apply_left];/-> ⊢ F a (x ∘ ⇑(swap a b)) = -F b x -/ exact key a b n e
  --> u : ¬j = a
  by_cases v:j=b
  --> v : j = b
  · rw [v,swap_apply_right,swap_comm];/-> ⊢ F b (x ∘ ⇑(swap b a)) = -F a x -/ exact key b a n.symm e.symm
  --> v : ¬j = b
  rw [swap_apply_of_ne_of_ne u v];simp only [F]
  --> ⊢ c j * f ((x ∘ ⇑(swap a b)) ∘ ⇑(swap i j)) = -(c j * f (x ∘ ⇑(swap i j)))
  rw [←mul_neg,←p (swap i j a) (swap i j b) (by clear * - u;grind) (by clear * - v;grind) (by simpa using n) (by clear * - e m;/-> ⊢ ↑((swap i j) a) < 6 ↔ ↑((swap i j) b) < 6 -/ grind)]
  --> ⊢ … = c j * f ((x ∘ ⇑(swap i j)) ∘ ⇑(swap ((swap i j) a) ((swap i j) b)))
  congr 2;funext l;simp only [Function.comp];congr 1
  --> l : Fin 11  ⊢ (swap a b) ((swap i j) l) = (swap i j) ((swap ((swap i j) a) ((swap i j) b)) l)
  simp [swap_apply_apply]
 have dj (x:X) a b (n:a≠b):x∘swap i a∉tsupport f ∨ x∘swap i b∉tsupport f := by
  by_contra! H
  --> H : x ∘ ⇑(swap i a) ∈ tsupport f ∧ x ∘ ⇑(swap i b) ∈ tsupport f  ⊢ False
  have u:=far _ H.1 (swap i a b) (by clear * - n;/-> ⊢ (swap i a) b ≠ i -/ grind)
  --> u : ‖(x ∘ ⇑(swap i a)) ((swap i a) b)‖ < ‖(x ∘ ⇑(swap i a)) i‖
  have v:=far _ H.2 (swap i b a) (by clear * - n;/-> ⊢ (swap i b) a ≠ i -/ grind)
  --> v : ‖(x ∘ ⇑(swap i b)) ((swap i b) a)‖ < ‖(x ∘ ⇑(swap i b)) i‖
  simp at u v;/-> u : ‖x b‖ < ‖x a‖;  v : ‖x a‖ < ‖x b‖ -/ linarith
 have e x:en (fun x=>∑j∈S,F j x) x=∑j∈S,en (F j) x := by
  have u:=sqs S (F · x) fun a b n=>by apply (dj x a b n).imp <;> (intro z;simp [F,(zz z).1])
  --> u : (∑ a ∈ S, F a x) ^ 2 = ∑ a ∈ S, F a x ^ 2
  have v l k:=sqs S (fun j=>D l k (F j) x) fun a b n=>by apply (dj x a b n).imp <;> (intro z;simp only [F];rw [Dk (h.p _).s,Dp h,(zz z).2,mul_zero])
  --> v : ∀ (l : Fin 11) (k : Fin 3), (∑ a ∈ S, D l k (F a) x) ^ 2 = ∑ a ∈ S, D l k (F a) x ^ 2
  simp only [en,kk,Ds fun j=>(t j).s,u,v,Finset.sum_sub_distrib,Finset.sum_add_distrib,Finset.mul_sum,Finset.sum_div]
  --> ⊢ ∑ i, ∑ x_1, ∑ i_1 ∈ S, D i x_1 (F i_1) x ^ 2 / 2 + ∑ i ∈ S, V x * F i x ^ 2 - ∑ i ∈ S, E0 * F i x ^ 2 = ∑ x_1 ∈ S, ∑ i, ∑ k, D i k (F x_1) x ^ 2 / 2 + ∑ x_1 ∈ S, V x * F x_1 x ^ 2 - ∑ x_1 ∈ S, E0 * F x_1 x ^ 2
  simp only [Finset.sum_comm (s:=S) (t:=Finset.univ)]
 have q j:∫x,en (F j) x=Q f := by
  have:c j^2=1 := by simp [c]
  simp only [F,enk (h.p (swap i j)).s,this,one_mul];/-> ⊢ ∫ (x : X), en (fun x => f (x ∘ ⇑(swap i j))) x = Q f -/ exact Qs h _
 have:=Qp T P
 --> this : 0 ≤ Q fun x => ∑ j ∈ S, F j x
 simp only [Q,e] at this
 --> this : 0 ≤ ∫ (x : X), ∑ j ∈ S, en (F j) x
 rw [integral_finset_sum _ fun j _=>(t j).q.1] at this
 --> this : 0 ≤ ∑ i ∈ S, ∫ (a : X), en (F i) a
 simp only [q,Finset.sum_const,nsmul_eq_mul] at this
 --> this : 0 ≤ ↑S.card * Q f
 exact nonneg_of_mul_nonneg_right this (Nat.cast_pos.2 (Finset.card_pos.2 ⟨i,by simp [S]⟩))
lemma vnp (y):0≤vn y := by simp [vn,nuclei];/-> ⊢ 0 ≤ 5 / ‖y - !₂[-0.135, -1.175, 0]‖ + (4 / ‖y - !₂[0.226, 2.221, 0]‖ + (‖y - !₂[-0.541, 87e-3, -1.955]‖⁻¹ + (‖y - !₂[-0.541, 87e-3, 1.955]‖⁻¹ + ‖y - !₂[0.852, -3.178, 0]‖⁻¹))) -/ positivity
lemma rem {f i} (h:Te f) (p:Pa i f):0≤Q f-(∫x,kk i f x)-mean (vi i) f := by
 obtain ⟨R,R0,hR⟩:=h.c.isBounded.exists_pos_norm_le
 --> R : ℝ;  R0 : R > 0;  hR : ∀ x ∈ tsupport f, ‖x‖ ≤ R
 obtain ⟨b,hb⟩:=exists_norm_eq Space (show 0≤2*R+1 by linarith)
 --> b : Space;  hb : ‖b‖ = 2 * R + 1
 have key (e:ℝ) (e0:0<e) (e1:e≤1):0≤Q f-(∫x,kk i f x)-mean (vi i) f+e*(e*(∫x,kk i f x)+11*NN f) := by
  let c (j:Fin 11):ℝ:=if j=i then e else 1
  let L:X≃L[ℝ]X:=(LinearEquiv.piCongrRight fun j=>LinearEquiv.smulOfNeZero ℝ Space (c j) (by dsimp [c];split_ifs <;> positivity)).toContinuousLinearEquiv
  let B:X:=Pi.single i b
  let A:X≃ₜX:=L.toHomeomorph.trans (Homeomorph.addRight B)
  have ap x j:A x j=c j•x j+B j := rfl
  have aj x j (n:j≠i):A x j=x j := by simp [ap,c,B,n]
  have t:Te (fun x=>f (A x)) := ⟨h.s.comp (L.contDiff.add contDiff_const),h.c.comp_homeomorph A⟩
  have d j k x:D j k (fun x=>f (A x)) x=c j*D j k f (A x) := by
   have u:HasFDerivAt (fun x=>f (A x)) _ x:=(h.s.differentiable (by simp) (A x)).hasFDerivAt.comp x (L.hasFDerivAt.add_const B)
   --> u : HasFDerivAt (fun x => f (A x)) (fderiv ℝ f (A x) ∘SL ↑L) x
   have v:L (ee j k)=c j•ee j k := by
    funext l;change c l•ee j k l=c j•ee j k l
    --> l : Fin 11
    by_cases n:l=j <;> simp [ee,n]
   simp [D,u.fderiv,v]
  have far x (m:A x∈tsupport f) j (n:j≠i):1≤e*(‖x i‖-‖x j‖) := by
   have u:=(norm_le_pi_norm _ j).trans (hR _ m)
   --> u : ‖A x j‖ ≤ R
   have v:=(norm_le_pi_norm _ i).trans (hR _ m)
   --> v : ‖A x i‖ ≤ R
   rw [aj x j n] at u
   --> u : ‖x j‖ ≤ R
   have w:=norm_sub_le (A x i) (e•x i)
   --> w : ‖A x i - e • x i‖ ≤ ‖A x i‖ + ‖e • x i‖
   rw [show A x i-e•x i=b by simp [ap,c,B],norm_smul,Real.norm_of_nonneg e0.le] at w
   --> w : ‖b‖ ≤ ‖A x i‖ + e * ‖x i‖
   nlinarith [norm_nonneg (x j)]
  have q:=anti (i:=i) t (fun a b u v n s x=>by
   --> hb : ‖b✝‖ = 2 * R + 1;  a b : Fin 11;  u : a ≠ i;  v : b ≠ i;  n : a ≠ b;  s : ↑a < 6 ↔ ↑b < 6
   --> x : Fin 11 → Space  ⊢ f (A (x ∘ ⇑(Equiv.swap a b))) = -f (A x)
   rw [←p a b u v n s];congr 1;funext j
   --> j : Fin 11  ⊢ A (x ∘ ⇑(Equiv.swap a b)) j = (A x ∘ ⇑(Equiv.swap a b)) j
   simp only [Function.comp,ap,Equiv.swap_apply_def]
   --> ⊢ c j • x (if j = a then b else if j = b then a else j) + B j = c (if j = a then b else if j = b then a else j) • x (if j = a then b else if j = b then a else j) + B (if j = a then b else if j = b then a else j)
   split_ifs with k l
   --> k : j = a  ⊢ c j • x b + B j = c b • x b + B b
   · simp [k,c,B,u,v]
   --> k : ¬j = a;  l : j = b  ⊢ c j • x a + B j = c a • x a + B a
   · simp [l,c,B,u,v]
   --> k : ¬j = a;  l : ¬j = b  ⊢ c j • x j + B j = c j • x j + B j
   · rfl) (fun x m j n=>by
   --> x : X;  m : x ∈ tsupport fun x => f (A x);  j : Fin 11;  n : j ≠ i  ⊢ ‖x j‖ < ‖x i‖
   have:=far x (tsupport_comp_subset_preimage f A.continuous m) j n
   --> this : 1 ≤ e * (‖x i‖ - ‖x j‖)
   nlinarith)
  --> q : 0 ≤ Q fun x => f (A x)
  obtain ⟨g,ge,I⟩:∃g,g=_ ∧ HI g _:=⟨_,rfl,((h.q.sub (h.k i)).sub (h.v i)).add ((((h.k i).mul e).add (h.n.mul 11)).mul e)⟩
  --> g : X → ℝ;  ge : g = fun x => en f x - kk i f x - vi i x * f x ^ 2 + e * (e * kk i f x + 11 * f x ^ 2)
  --> I : HI g ((Q f - ∫ (x : X), kk i f x) - mean (vi i) f + e * ((e * ∫ (x : X), kk i f x) + 11 * NN f))
  have mp:Measure.map L (volume:Measure X)=_:=Measure.map_linearMap_addHaar_eq_smul_addHaar volume L.toLinearEquiv.isUnit_det'.ne_zero
  --> mp : Measure.map (⇑L) volume = ENNReal.ofReal |(LinearMap.det ↑↑L)⁻¹| • volume
  have me:MeasurableEmbedding L:=L.toHomeomorph.measurableEmbedding
  have J:Integrable (fun x=>g (A x)) := (me.integrable_map_iff (g:=fun x=>g (x+B))).1 (by rw [mp];/-> ⊢ Integrable (fun x => g (x + B)) (ENNReal.ofReal |(LinearMap.det ↑↑L)⁻¹| • volume) -/ exact (I.1.comp_add_right B).smul_measure ENNReal.ofReal_ne_top)
  have z:=q.trans (t.q.le (hi J) fun x=>by
   --> x : X  ⊢ en (fun x => f (A x)) x ≤ g (A x)
   have k j:kk j (fun x=>f (A x)) x=kk j f (A x)+if j=i then (e^2-1)*kk j f (A x) else 0 := by
    simp only [kk,d,c,Fin.sum_univ_three];/-> ⊢ ((if j = i then e else 1) * D j 0 f (A x)) ^ 2 / 2 + ((if j = i then e else 1) * D j 1 f (A x)) ^ 2 / 2 + ((if j = i then e else 1) * D j 2 f (A x)) ^ 2 / 2 = D j 0 f (A x) ^ 2 / 2 + D j 1 f (A x) ^ 2 / 2 + D j 2 f (A x) ^ 2 / 2 + if j = i then (e ^ 2 - 1) * (D j 0 f (A x) ^ 2 / 2 + D j 1 f (A x) ^ 2 / 2 + D j 2 f (A x) ^ 2 / 2) else 0 -/ split_ifs <;> ring
   have v:vi i x*f (A x)^2≤(11*e)*f (A x)^2 := by
    by_cases m:A x∈tsupport f
    swap
    --> m : A x ∉ tsupport f
    · simp [(zz m).1]
    --> m : A x ∈ tsupport f
    gcongr
    --> ⊢ vi i x ≤ 11 * e
    have:∑j,1/‖x i-x j‖≤∑j:Fin 11,e := Finset.sum_le_sum fun j _=>by
     --> j : Fin 11;  x✝ : j ∈ Finset.univ  ⊢ 1 / ‖x i - x j‖ ≤ e
     by_cases n:j=i
     --> n : j = i
     · simp [n,e0.le]
     --> n : ¬j = i
     exact div_le_of_le_mul₀ (norm_nonneg _) e0.le (by nlinarith [far x m j n,norm_sub_norm_le (x i) (x j)])
    simp [vi] at this ⊢;/-> this : ∑ x_1, ‖x i - x x_1‖⁻¹ ≤ 11 * e  ⊢ ∑ x_1, ‖x i - x x_1‖⁻¹ ≤ 11 * e + vn (x i) -/ linarith [vnp (x i)]
   simp only [ge,en,k,Finset.sum_add_distrib,Finset.sum_ite_eq',Finset.mem_univ,if_true]
   --> ⊢ ∑ x_1, kk x_1 f (A x) + (e ^ 2 - 1) * kk i f (A x) + V x * f (A x) ^ 2 - E0 * f (A x) ^ 2 ≤ ∑ x_1, kk x_1 f (A x) + V (A x) * f (A x) ^ 2 - E0 * f (A x) ^ 2 - kk i f (A x) - vi i (A x) * f (A x) ^ 2 + e * (e * kk i f (A x) + 11 * f (A x) ^ 2)
   linear_combination v-f (A x)^2*Vi i (A x) x (aj x))
  --> z : 0 ≤ ∫ (x : X), g (A x)
  change 0≤∫x,g (L x+B) at z
  rw [←me.integral_map (fun x=>g (x+B)),mp,integral_smul_measure,integral_add_right_eq_self,I.2,ENNReal.toReal_ofReal (abs_nonneg _)] at z
  --> z : 0 ≤ |(LinearMap.det ↑↑L)⁻¹| • ((Q f - ∫ (x : X), kk i f x) - mean (vi i) f + e * ((e * ∫ (x : X), kk i f x) + 11 * NN f))
  exact nonneg_of_mul_nonneg_right z (abs_pos.2 (inv_ne_zero L.toLinearEquiv.isUnit_det'.ne_zero))
 simpa using ge_of_tendsto' ((ept.mul ((ept.mul_const _).add_const _)).const_add _) fun n=>key (ep n) (epp n) (by unfold ep;rw [div_le_one (by positivity)];/-> n : ℕ  ⊢ 1 ≤ ↑n + 1 -/ simp)
def bl (W f:X→ℝ) (x:X) := W x*en f x+∑j,∑k,D j k W x*f x*D j k f x/2
lemma Te.b {f W} (h:Te f) (w:Sm W) (s:ℝ):HI (fun x=>2*s*bl W f x) (Q (fun x=>(1+s*W x)*f x)-Q f-s^2*Q (fun x=>W x*f x)) := by
 have u:Sm (fun x=>1+s*W x) := contDiff_const.add (contDiff_const.mul w)
 have d i k x:=(hd u i k x).unique (((hd w i k x).const_mul s).const_add 1)
 --> d : ∀ (i : Fin 11) (k : Fin 3) (x : X), D i k (fun x => 1 + s * W x) x = s * D i k W x
 convert ((h.m u).q.sub h.q).sub ((h.m w).q.mul (s^2)) using 2 with x
 --> x : X
 --> ⊢ 2 * s * bl W f x = en (fun x => (1 + s * W x) * f x) x - en f x - s ^ 2 * en (fun x => W x * f x) x
 have k i:kk i (fun x=>(1+s*W x)*f x) x=(1+2*s*W x)*kk i f x+s^2*kk i (fun x=>W x*f x) x+2*s*∑k,D i k W x*f x*D i k f x/2 := by
  simp only [kk,Dm u h.s,Dm w h.s,d,Fin.sum_univ_three];ring
 simp only [bl,en,k,Finset.sum_add_distrib,←Finset.mul_sum];ring
lemma D1 {g:Space→ℝ} (s:ContDiff ℝ (⊤:ℕ∞) g) (i j k x):D j k (fun x=>g (x i)) x=if i=j then fderiv ℝ g (x i) (EuclideanSpace.single k 1) else 0 := by
 have u:HasFDerivAt (fun x:X=>g (x i)) _ x:=(s.differentiable (by simp) (x i)).hasFDerivAt.comp x (hasFDerivAt_apply (𝕜:=ℝ) i x)
 --> u : HasFDerivAt (fun x => g (x i)) (fderiv ℝ g (x i) ∘SL ContinuousLinearMap.proj i) x
 rw [D,u.fderiv];/-> ⊢ (fderiv ℝ g (x i) ∘SL ContinuousLinearMap.proj i) (ee j k) = … -/ by_cases n:i=j <;> simp [ee,n]
lemma EL {g:Space→ℝ} (s:ContDiff ℝ (⊤:ℕ∞) g) (c:HasCompactSupport g):∃e>0,∀f,M.IsState f→Q f≤e→∑i,((∫x,loc i (fun x=>g (x i)) f x)+mean (vi i) (fun x=>g (x i)*f x))≤0.00001 := by
 have G i:Sm (fun x=>g (x i)) := by unfold Sm;/-> ⊢ ContDiff ℝ ↑⊤ fun x => g (x i) -/ fun_prop
 let W (x:X):=∑i,g (x i)*g (x i)
 have w:Sm W:=ContDiff.sum fun i _=>(G i).mul (G i)
 have d j k x:D j k W x=2*g (x j)*fderiv ℝ g (x j) (EuclideanSpace.single k 1) := by
  rw [Ds fun i=>(G i).mul (G i)];simp [fun i=>Dm (G i) (G i),D1 s,Finset.sum_add_distrib];/-> ⊢ … * g (x j) + g (x j) * (fderiv ℝ g (x j)) (EuclideanSpace.single k 1) = 2 * g (x j) * (fderiv ℝ g (x j)) (EuclideanSpace.single k 1) -/ ring
 obtain ⟨a,A⟩:=c.exists_bound_of_continuous s.continuous
 --> a : ℝ;  A : ∀ (x : Space), ‖g x‖ ≤ a
 obtain ⟨b,B⟩:=(c.fderiv ℝ).exists_bound_of_continuous (s.continuous_fderiv (by simp))
 --> b : ℝ;  B : ∀ (x : Space), ‖fderiv ℝ g x‖ ≤ b
 have A2 y:g y^2≤a^2 := sq_le_sq.2 ((A y).trans (le_abs_self _))
 obtain ⟨u,U⟩:∃u,∀x,W x^2≤u := ⟨(∑i:Fin 11,a^2)^2,fun x=>by simp only [W,←sq];/-> x : X  ⊢ (∑ x_1, g (x x_1) ^ 2) ^ 2 ≤ (∑ i, a ^ 2) ^ 2 -/ exact pow_le_pow_left₀ (by positivity) (Finset.sum_le_sum fun i _=>A2 _) 2⟩
 obtain ⟨v,Vv⟩:∃v,∀j k x,D j k W x^2≤v := ⟨2^2*a^2*b^2,fun j k x=>by
  --> j : Fin 11;  k : Fin 3;  x : X  ⊢ D j k W x ^ 2 ≤ 2 ^ 2 * a ^ 2 * b ^ 2
  have:(fderiv ℝ g (x j) (EuclideanSpace.single k 1))^2≤b^2 := sq_le_sq.2 ((((fderiv ℝ g (x j)).unit_le_opNorm _ (by simp)).trans (B _)).trans (le_abs_self _))
  rw [d,mul_pow,mul_pow];/-> ⊢ 2 ^ 2 * g (x j) ^ 2 * (fderiv ℝ g (x j)) (EuclideanSpace.single k 1) ^ 2 ≤ 2 ^ 2 * a ^ 2 * b ^ 2 -/ exact mul_le_mul (by linarith [A2 (x j)]) this (by positivity) (by positivity)⟩
 have u0:0≤u := (sq_nonneg _).trans (U 0)
 obtain ⟨K,K0,HK⟩:∃K>0,∀f,M.IsState f→Q f≤1→Q (fun x=>W x*f x)≤K := by
  refine ⟨max 1 (8*u*(30001+E0)+66*v+(30000+|E0|)*u),by positivity,fun f H q=>le_max_of_le_right ?_⟩
  --> f : (Fin 11 → Space) → ℝ;  H : M.IsState f;  q : Q f ≤ 1
  --> ⊢ (Q fun x => W x * f x) ≤ 8 * u * (30001 + E0) + 66 * v + (30000 + |E0|) * u
  have h:=ste H
  --> h : Te f
  have n:=(h.m w).n.le (h.n.mul u) fun x=>by rw [mul_pow];gcongr;/-> x : X  ⊢ W x ^ 2 ≤ u -/ exact U x
  --> n : (NN fun x => W x * f x) ≤ u * NN f
  have n0:0≤NN (fun x=>W x*f x) := by unfold NN;/-> ⊢ 0 ≤ ∫ (x : X), (fun x => W x * f x) x ^ 2 -/ positivity
  have t:=(HI.sum (h.m w).k).le (HI.sum fun i=>((h.k i).mul (2*u)).add (h.n.mul (3*v))) fun x=>Finset.sum_le_sum fun i _=>by
   --> x : X;  i : Fin 11;  x✝ : i ∈ Finset.univ
   --> ⊢ kk i (fun x => W x * f x) x ≤ 2 * u * kk i f x + 3 * v * f x ^ 2
   have z k:D i k (fun x=>W x*f x) x^2/2≤u*D i k f x^2+v*f x^2 := by
    rw [Dm w h.s];/-> ⊢ (D i k W x * f x + W x * D i k f x) ^ 2 / 2 ≤ u * D i k f x ^ 2 + v * f x ^ 2 -/ linear_combination D i k f x^2*U x+f x^2*Vv i k x+(1/2)*sq_nonneg (D i k W x*f x-W x*D i k f x)
   simp only [kk,Fin.sum_univ_three];/-> ⊢ D i 0 (fun x => W x * f x) x ^ 2 / 2 + D i 1 (fun x => W x * f x) x ^ 2 / 2 + D i 2 (fun x => W x * f x) x ^ 2 / 2 ≤ 2 * u * (D i 0 f x ^ 2 / 2 + D i 1 f x ^ 2 / 2 + D i 2 f x ^ 2 / 2) + 3 * v * f x ^ 2 -/ linarith [z 0,z 1,z 2]
  --> t : ∑ i, ∫ (x : X), kk i (fun x => W x * f x) x ≤ ∑ i, ((2 * u * ∫ (x : X), kk i f x) + 3 * v * NN f)
  have l:=h.qq.2.1
  --> l : TT f / 2 - 30000 * NN f ≤ Q f + E0 * NN f
  have m:=(h.m w).qq.2.2
  --> m : ((Q fun x => W x * f x) + E0 * NN fun x => W x * f x) ≤ (2 * TT fun x => W x * f x) + 30000 * NN fun x => W x * f x
  simp only [stn H,TT,Finset.sum_add_distrib,←Finset.mul_sum,Finset.sum_const,Finset.card_fin,nsmul_eq_mul,Nat.cast_ofNat] at n t l m
  --> m : … ≤ (2 * ∑ i, ∫ (x : X), kk i (fun x => W x * f x) x) + 30000 * NN fun x => W x * f x
  --> n : (NN fun x => W x * f x) ≤ u * 1
  --> t : ∑ i, ∫ (x : X), kk i (fun x => W x * f x) x ≤ (2 * u * ∑ i, ∫ (x : X), kk i f x) + 3 * v * (11 * 1)
  --> l : (∑ i, ∫ (x : X), kk i f x) / 2 - 30000 * 1 ≤ Q f + E0 * 1
  linear_combination m+2*t+8*u*l+8*u*q+(30000+|E0|)*n+NN (fun x=>W x*f x)*neg_le_abs E0
 obtain ⟨r,r0,rK⟩:∃r:ℝ,0<r∧r*K=0.00001:=⟨0.00001/K,by positivity,by field_simp⟩
 refine ⟨min 1 (r*0.00001),by positivity,fun f H q=>?_⟩
 --> f : (Fin 11 → Space) → ℝ;  H : M.IsState f;  q : Q f ≤ min 1 (r * 1e-5)
 rw [le_min_iff] at q
 --> q : Q f ≤ 1 ∧ Q f ≤ r * 1e-5
 have h:=ste H
 --> h : Te f
 have p:Pauli 6 f:=H.2.2.1
 have q1:=Qp (h.m (g:=fun x=>1+ -r*W x) (contDiff_const.add (contDiff_const.mul w))) fun i j a b x=>by
  --> A : ∀ (x : Space), ‖g x‖ ≤ a✝;  B : ∀ (x : Space), ‖fderiv ℝ g x‖ ≤ b✝
  --> A2 : ∀ (y : Space), g y ^ 2 ≤ a✝ ^ 2;  i j : Fin 11;  a : i ≠ j;  b : ↑i < 6 ↔ ↑j < 6
  --> x : Fin 11 → Space
  --> ⊢ (1 + -r * W (x ∘ ⇑(Equiv.swap i j))) * f (x ∘ ⇑(Equiv.swap i j)) = -((1 + -r * W x) * f x)
  have:W (x∘Equiv.swap i j)=W x:=Equiv.sum_comp (Equiv.swap i j) fun i=>g (x i)*g (x i)
  simp only [this,p i j a b x,mul_neg]
 --> q1 : 0 ≤ Q fun x => (1 + -r * W x) * f x
 have t i:=h.m (G i)
 --> t : ∀ (i : Fin 11), Te fun x => g (x i) * f x
 have q2:=Finset.sum_nonneg (s:=.univ) fun i _=>rem (i:=i) (t i) fun a b u v n e x=>by
  --> A : ∀ (x : Space), ‖g x‖ ≤ a✝;  B : ∀ (x : Space), ‖fderiv ℝ g x‖ ≤ b✝
  --> A2 : ∀ (y : Space), g y ^ 2 ≤ a✝ ^ 2;  U : ∀ (x : X), W x ^ 2 ≤ u✝
  --> Vv : ∀ (j : Fin 11) (k : Fin 3) (x : X), D j k W x ^ 2 ≤ v✝;  u0 : 0 ≤ u✝;  i : Fin 11
  --> x✝ : i ∈ Finset.univ;  a b : Fin 11;  u : a ≠ i;  v : b ≠ i;  n : a ≠ b;  e : ↑a < 6 ↔ ↑b < 6
  --> x : Fin 11 → Space  ⊢ g ((x ∘ ⇑(Equiv.swap a b)) i) * f (x ∘ ⇑(Equiv.swap a b)) = -(g (x i) * f x)
  simp [p a b n e x,Equiv.swap_apply_of_ne_of_ne u.symm v.symm]
 --> q2 : 0 ≤ ∑ i, (((Q fun x => g (x i) * f x) - ∫ (x : X), kk i (fun x => g (x i) * f x) x) - mean (vi i) fun x => g (x i) * f x)
 have e:=(h.b w (-r)).eq (((HI.sum fun i=>(h.l (G i) i).add ((t i).v i)).add (HI.sum fun i=>((t i).q.sub ((t i).k i)).sub ((t i).v i))).mul (2* -r)) fun x=>by
  --> x : X
  --> ⊢ 2 * -r * bl W f x = 2 * -r * (∑ i, (loc i (fun x => g (x i)) f x + vi i x * (g (x i) * f x) ^ 2) + ∑ i, (en (fun x => g (x i) * f x) x - kk i (fun x => g (x i) * f x) x - vi i x * (g (x i) * f x) ^ 2))
  congr 1
  --> ⊢ bl W f x = … + …
  rw [bl,show W x=∑i,g (x i)*g (x i) from rfl,Finset.sum_mul,←Finset.sum_add_distrib,←Finset.sum_add_distrib]
  --> ⊢ ∑ x_1, (g (x x_1) * g (x x_1) * en f x + ∑ k, D x_1 k W x * f x * D x_1 k f x / 2) = ∑ x_1, (loc x_1 (fun x => g (x x_1)) f x + vi x_1 x * (g (x x_1) * f x) ^ 2 + (en (fun x => g (x x_1) * f x) x - kk x_1 (fun x => g (x x_1) * f x) x - vi x_1 x * (g (x x_1) * f x) ^ 2))
  refine Finset.sum_congr rfl fun i _=>?_
  --> i : Fin 11;  x✝ : i ∈ Finset.univ
  --> ⊢ g (x i) * g (x i) * en f x + ∑ k, D i k W x * f x * D i k f x / 2 = loc i (fun x => g (x i)) f x + vi i x * (g (x i) * f x) ^ 2 + (en (fun x => g (x i) * f x) x - kk i (fun x => g (x i) * f x) x - vi i x * (g (x i) * f x) ^ 2)
  have k j:kk (i.succAbove j) (fun x=>g (x i)*f x) x=g (x i)^2*kk (i.succAbove j) f x := by
   simp [kk,Dm (G i) h.s,D1 s,Fin.sum_univ_three];/-> ⊢ (g (x i) * D (i.succAbove j) 0 f x) ^ 2 / 2 + (g (x i) * D (i.succAbove j) 1 f x) ^ 2 / 2 + (g (x i) * D (i.succAbove j) 2 f x) ^ 2 / 2 = g (x i) ^ 2 * (D (i.succAbove j) 0 f x ^ 2 / 2 + D (i.succAbove j) 1 f x ^ 2 / 2 + D (i.succAbove j) 2 f x ^ 2 / 2) -/ ring
  simp only [en,Fin.sum_univ_succAbove _ i,k,←Finset.mul_sum,loc,d,D1 s,if_true,Fin.sum_univ_three]
  simp only [kk,Fin.sum_univ_three];ring
 --> e : ((Q fun x => (1 + -r * W x) * f x) - Q f - (-r) ^ 2 * Q fun x => W x * f x) = 2 * -r * (∑ i, ((∫ (x : X), loc i (fun x => g (x i)) f x) + mean (vi i) fun x => g (x i) * f x) + ∑ i, (((Q fun x => g (x i) * f x) - ∫ (x : X), kk i (fun x => g (x i) * f x) x) - mean (vi i) fun x => g (x i) * f x))
 apply le_of_mul_le_mul_left _ r0
 --> ⊢ r * ∑ i, ((∫ (x : X), loc i (fun x => g (x i)) f x) + mean (vi i) fun x => g (x i) * f x) ≤ r * 1e-5
 linear_combination (1/2)*e+(1/2)*q1+r*q2+(1/2)*q.2+r^2/2*HK f H q.1+r/2*rK
lemma exS:∃f,M.IsState f := by
 let b:ContDiffBump (0:Space):=⟨20,21,by norm_num,by norm_num⟩
 let f (x:X):=(∏i,b (x i))*(Matrix.vandermonde fun i=>x i 0).det
 have s:Sm f := by
  refine (contDiff_prod fun i _=>b.contDiff.comp (contDiff_apply ℝ Space i)).mul ?_
  --> ⊢ ContDiff ℝ ↑⊤ fun x => (Matrix.vandermonde fun i => (x i).ofLp 0).det
  simp only [Matrix.det_apply',Matrix.vandermonde_apply]
  --> ⊢ ContDiff ℝ ↑⊤ fun x => ∑ σ, ↑↑(Equiv.Perm.sign σ) * ∏ i, (x (σ i)).ofLp 0 ^ ↑i
  exact ContDiff.sum fun p _=>contDiff_const.mul (contDiff_prod fun i _=>by fun_prop)
 have c:HasCompactSupport f := HasCompactSupport.intro (isCompact_univ_pi fun _=>b.hasCompactSupport) fun x h=>by
  --> x : X;  h : x ∉ Set.univ.pi fun x => tsupport ↑b  ⊢ f x = 0
  simp only [Set.mem_univ_pi,not_forall] at h
  --> h : ∃ x_1, x x_1 ∉ tsupport ↑b
  obtain ⟨i,h⟩:=h
  --> i : Fin 11;  h : x i ∉ tsupport ↑b
  exact mul_eq_zero_of_left (Finset.prod_eq_zero (Finset.mem_univ i) (image_eq_zero_of_notMem_tsupport (f:=b) h)) _
 have p i j (n:i≠j) (x:X):f (x∘Equiv.swap i j)= -f x := by
  have:=Matrix.det_permute (Equiv.swap i j) (Matrix.vandermonde fun i=>x i 0)
  --> this : ((Matrix.vandermonde fun i => (x i).ofLp 0).submatrix (⇑(Equiv.swap i j)) id).det = ↑↑(Equiv.Perm.sign (Equiv.swap i j)) * (Matrix.vandermonde fun i => (x i).ofLp 0).det
  simp only [Equiv.Perm.sign_swap n,Units.val_neg,Units.val_one,Int.cast_neg,Int.cast_one,neg_one_mul] at this
  --> this : ((Matrix.vandermonde fun i => (x i).ofLp 0).submatrix (⇑(Equiv.swap i j)) id).det = -(Matrix.vandermonde fun i => (x i).ofLp 0).det
  simp only [f];rw [←mul_neg,←this]
  --> ⊢ (∏ i_1, ↑b ((x ∘ ⇑(Equiv.swap i j)) i_1)) * (Matrix.vandermonde fun i_1 => ((x ∘ ⇑(Equiv.swap i j)) i_1).ofLp 0).det = (∏ i, ↑b (x i)) * ((Matrix.vandermonde fun i => (x i).ofLp 0).submatrix (⇑(Equiv.swap i j)) id).det
  exact congrArg₂ _ (Equiv.prod_comp (Equiv.swap i j) fun i=>b (x i)) (congrArg Matrix.det rfl)
 have z:f (fun i=>EuclideanSpace.single 0 (i.val:ℝ))≠0 := by
  refine mul_ne_zero (Finset.prod_ne_zero_iff.2 fun i _=>?_) (Matrix.det_vandermonde_ne_zero_iff.2 fun i j h=>by simpa [Fin.ext_iff] using h)
  --> i : Fin 11;  x✝ : i ∈ Finset.univ  ⊢ ↑b ((fun i => EuclideanSpace.single 0 ↑↑i) i) ≠ 0
  rw [b.one_of_mem_closedBall (by simp [b] <;> omega)];/-> ⊢ 1 ≠ 0 -/ simp
 have n:0<∫x,f x^2:=integral_pos_of_integrable_nonneg_nonzero (s.continuous.pow 2) (Te.n ⟨s,c⟩).1 (fun x=>sq_nonneg _) (pow_ne_zero 2 z)
 clear_value f
 refine ⟨fun x=>(√(∫x,f x^2))⁻¹*f x,contDiff_const.mul s,c.mul_left,fun i j a _ x=>by simp [p i j a],?_⟩
 --> ⊢ ∫ (x : Fin 11 → Space), (fun x => (√(∫ (x : X), f x ^ 2))⁻¹ * f x) x ^ 2 = 1
 simp only [mul_pow,integral_const_mul,inv_pow,Real.sq_sqrt n.le];/-> ⊢ (∫ (x : X), f x ^ 2)⁻¹ * ∫ (a : Fin 11 → Space), f a ^ 2 = 1 -/ exact inv_mul_cancel₀ n.ne'
lemma fini (A:(X→ℝ)→ℝ) (C:ℝ) (p:∀f,0≤A f) (h:∃e>0,∀f,M.IsState f→Q f≤e→A f≤C):0≤M.groundValue A∧M.groundValue A≤C := by
 obtain ⟨e,e0,h⟩:=h
 --> e : ℝ;  e0 : e > 0;  h : ∀ (f : (Fin 11 → Space) → ℝ), M.IsState f → Q f ≤ e → A f ≤ C
 let S:={a|∃e>0,∀f,M.IsState f→M.energy f≤M.groundEnergy+e→a≤A f}
 have z:0∈S:=⟨1,one_pos,fun f _ _=>p f⟩
 have u:∀a∈S,a≤C := by
  rintro a ⟨d,d0,H⟩
  --> a d : ℝ;  d0 : d > 0
  --> H : ∀ (f : (Fin 11 → Space) → ℝ), M.IsState f → M.energy f ≤ M.groundEnergy + d → a ≤ A f
  obtain ⟨_,⟨f,s,rfl⟩,l⟩:=Real.lt_sInf_add_pos (Set.Nonempty.image M.energy (s:={f|M.IsState f}) exS) (lt_min e0 d0)
  --> f : (Fin 11 → Space) → ℝ;  s : f ∈ {f | M.IsState f}
  --> l : M.energy f < sInf (M.energy '' {f | M.IsState f}) + min e d
  change _<M.groundEnergy+_ at l
  --> l : M.energy f < M.groundEnergy + min e d
  exact (H f s (by linarith [min_le_right e d])).trans (h f s (by linarith [min_le_left e d,stq s]))
 exact ⟨le_csSup ⟨C,u⟩ z,csSup_le ⟨0,z⟩ u⟩
def Bd (l u x:ℝ) := l≤x∧x≤u
def Cell (i:ℕ) (r:ℝ) := Bd (2.36*(i:ℝ)/192000) (2.36*((i:ℝ)+1)/192000) r
def gd (x:ℝ) := expNegInvGlue x/x^2
def cq (d t:ℝ) := 1/(√d*(d-min t 5.57))
lemma Bc (x):Bd x x x := ⟨le_rfl,le_rfl⟩
section
variable {a b c d x y:ℝ}
lemma Ba (h:Bd a b x) (k:Bd c d y):Bd (a+c) (b+d) (x+y) := ⟨add_le_add h.1 k.1,add_le_add h.2 k.2⟩
lemma Bs (h:Bd a b x) (k:Bd c d y):Bd (a-d) (b-c) (x-y) := ⟨sub_le_sub h.1 k.2,sub_le_sub h.2 k.1⟩
lemma Bk (h:Bd a b x) (c):Bd (min (c*a) (c*b)) (max (c*a) (c*b)) (c*x) := by
 obtain ⟨h,k⟩:=h
 --> h : a ≤ x;  k : x ≤ b
 rcases le_total 0 c with p|p
 --> p : 0 ≤ c
 · exact ⟨min_le_of_left_le (by nlinarith),le_max_of_le_right (by nlinarith)⟩
 --> p : c ≤ 0
 · exact ⟨min_le_of_right_le (by nlinarith),le_max_of_le_left (by nlinarith)⟩
lemma Bm (h:Bd a b x) (k:Bd c d y):Bd (min (min (a*c) (a*d)) (min (b*c) (b*d))) (max (max (a*c) (a*d)) (max (b*c) (b*d))) (x*y) := by
 have u:=Bk h y
 --> u : Bd (min (y * a) (y * b)) (max (y * a) (y * b)) (y * x)
 simp only [mul_comm y] at u
 --> u : Bd (min (a * y) (b * y)) (max (a * y) (b * y)) (x * y)
 exact ⟨(min_le_min (Bk k a).1 (Bk k b).1).trans u.1,u.2.trans (max_le_max (Bk k a).2 (Bk k b).2)⟩
lemma Be (h:Bd a b x):Bd a.exp b.exp x.exp := ⟨Real.exp_le_exp.2 h.1,Real.exp_le_exp.2 h.2⟩
lemma Br (h:Bd a b x):Bd 0 (√b) (√x) := ⟨Real.sqrt_nonneg _,Real.sqrt_le_sqrt h.2⟩
lemma gp (h:0<x):Real.exp (-(1/x))=expNegInvGlue x := by simp [expNegInvGlue,h.not_ge]
lemma Bg (h:Bd a b x):Bd (if 0.01<a then Real.exp (-(1/a)) else 0) (Real.exp (-(1/max b 0.01))) (expNegInvGlue x) := by
 constructor
 --> ⊢ (if 1e-2 < a then Real.exp (-(1 / a)) else 0) ≤ expNegInvGlue x
 · split_ifs
   --> h✝ : 1e-2 < a  ⊢ Real.exp (-(1 / a)) ≤ expNegInvGlue x
   · rw [gp (by linarith)];/-> ⊢ expNegInvGlue a ≤ expNegInvGlue x -/ exact expNegInvGlue.monotone h.1
   --> h✝ : ¬1e-2 < a  ⊢ 0 ≤ expNegInvGlue x
   · exact expNegInvGlue.nonneg _
 --> ⊢ expNegInvGlue x ≤ Real.exp (-(1 / max b 1e-2))
 · rw [gp (by positivity)];/-> ⊢ expNegInvGlue x ≤ expNegInvGlue (max b 1e-2) -/ exact expNegInvGlue.monotone (le_max_of_le_left h.2)
lemma Bh (h:Bd a b x):Bd (if 0.01<a then Real.exp (-(1/a))/b^2 else 0) (if 0.01<a then Real.exp (-(1/b))/a^2 else 6*max b 0.01) (gd x) := by
 obtain ⟨h,k⟩:=h
 --> h : a ≤ x;  k : x ≤ b
 have n:=expNegInvGlue.nonneg
 --> n : ∀ (x : ℝ), 0 ≤ expNegInvGlue x
 unfold gd;split_ifs with p
 --> p : 1e-2 < a
 --> ⊢ Bd (Real.exp (-(1 / a)) / b ^ 2) (Real.exp (-(1 / b)) / a ^ 2) (expNegInvGlue x / x ^ 2)
 · have a0:0<a := by linarith
   have x0:=a0.trans_le h
   --> x0 : 0 < x
   rw [gp a0,gp (x0.trans_le k)]
   --> ⊢ Bd (expNegInvGlue a / b ^ 2) (expNegInvGlue b / a ^ 2) (expNegInvGlue x / x ^ 2)
   constructor <;> exact div_le_div₀ (n _) (expNegInvGlue.monotone ‹_›) (by positivity) (by gcongr)
 --> p : ¬1e-2 < a  ⊢ Bd 0 (6 * max b 1e-2) (expNegInvGlue x / x ^ 2)
 refine ⟨div_nonneg (n _) (sq_nonneg _),?_⟩
 --> ⊢ expNegInvGlue x / x ^ 2 ≤ 6 * max b 1e-2
 rcases le_or_gt x 0 with q|q
 --> q : x ≤ 0
 · rw [expNegInvGlue.zero_of_nonpos q,zero_div];/-> ⊢ 0 ≤ 6 * max b 1e-2 -/ positivity
 --> q : 0 < x
 refine le_trans (b:=6*x) ?_ (by linarith [le_max_left b 0.01])
 --> ⊢ expNegInvGlue x / x ^ 2 ≤ 6 * x
 have:=Real.pow_div_factorial_le_exp (1/x) (by positivity) 3
 --> this : (1 / x) ^ 3 / ↑(Nat.factorial 3) ≤ Real.exp (1 / x)
 rw [show ((Nat.factorial 3:ℕ):ℝ)=6 by norm_num] at this
 --> this : (1 / x) ^ 3 / 6 ≤ Real.exp (1 / x)
 rw [←gp q,Real.exp_neg];field_simp at this ⊢;/-> this : 1 ≤ x ^ 3 * 6 * Real.exp (1 / x)  ⊢ 1 ≤ x ^ 3 * 6 * Real.exp (1 / x) -/ linarith
lemma Bq (p:5.57<d) (h:Bd a b x):Bd (1/(√d*(d-min a 5.57))) (1/(√d*(d-min b 5.57))) (cq d x) := by
 obtain ⟨h,k⟩:=h
 --> h : a ≤ x;  k : x ≤ b
 have q (t:ℝ):0<√d*(d-min t 5.57):=mul_pos (Real.sqrt_pos.2 (by linarith)) (by linarith [min_le_right t 5.57])
 constructor <;> exact one_div_le_one_div_of_le (q _) (by gcongr)
end
lemma dG (a b t:ℝ):HasDerivAt (fun t=>a*Real.exp (b*t)) (a*(Real.exp (b*t)*b)) t := by
 simpa using ((hasDerivAt_id' t).const_mul b).exp.const_mul a
lemma dE (t:ℝ):HasDerivAt (fun t=>expNegInvGlue (3*(5.56960000-t))) (gd (3*(5.56960000-t))*(-3)) t := by
 have h x:HasDerivAt expNegInvGlue (gd x) x := by
  simpa [gd,div_eq_inv_mul] using expNegInvGlue.hasDerivAt_polynomial_eval_inv_mul 1 x
 exact ((h _).comp t (((hasDerivAt_id' t).const_sub 5.56960000).const_mul 3)).congr_deriv (by ring)
lemma Ez {t:ℝ} (h:5.5696≤t):expNegInvGlue (3*(5.56960000-t))=0 := expNegInvGlue.zero_of_nonpos (by linarith)
lemma b0 {i:ℕ} {r:ℝ} (h:Cell i r):Bd (Numerics.l0 i) (Numerics.u0 i) r := h
lemma b1 {i:ℕ} {r:ℝ} (h:Cell i r):Bd (Numerics.l1 i) (Numerics.u1 i) (r*r) := Bm (b0 h) (b0 h)
lemma b2 {i:ℕ} {r:ℝ} (h:Cell i r):Bd (Numerics.l2 i) (Numerics.u2 i) (3:ℝ) := Bc _
lemma b3 {i:ℕ} {r:ℝ} (h:Cell i r):Bd (Numerics.l3 i) (Numerics.u3 i) (5.56960000:ℝ) := Bc _
lemma b4 {i:ℕ} {r:ℝ} (h:Cell i r):Bd (Numerics.l4 i) (Numerics.u4 i) ((5.56960000:ℝ)-(r*r)) := Bs (b3 h) (b1 h)
lemma b5 {i:ℕ} {r:ℝ} (h:Cell i r):Bd (Numerics.l5 i) (Numerics.u5 i) ((3:ℝ)*((5.56960000:ℝ)-(r*r))) := Bm (b2 h) (b4 h)
lemma b6 {i:ℕ} {r:ℝ} (h:Cell i r):Bd (Numerics.l6 i) (Numerics.u6 i) (expNegInvGlue ((3:ℝ)*((5.56960000:ℝ)-(r*r)))) := Bg (b5 h)
lemma b7 {i:ℕ} {r:ℝ} (h:Cell i r):Bd (Numerics.l7 i) (Numerics.u7 i) (gd ((3:ℝ)*((5.56960000:ℝ)-(r*r)))) := Bh (b5 h)
lemma b8 {i:ℕ} {r:ℝ} (h:Cell i r):Bd (Numerics.l8 i) (Numerics.u8 i) (0:ℝ) := Bc _
lemma b9 {i:ℕ} {r:ℝ} (h:Cell i r):Bd (Numerics.l9 i) (Numerics.u9 i) ((0:ℝ)*(r*r)) := Bm (b8 h) (b1 h)
lemma b10 {i:ℕ} {r:ℝ} (h:Cell i r):Bd (Numerics.l10 i) (Numerics.u10 i) (Real.exp ((0:ℝ)*(r*r))) := Be (b9 h)
lemma b11 {i:ℕ} {r:ℝ} (h:Cell i r):Bd (Numerics.l11 i) (Numerics.u11 i) (-0.25000000:ℝ) := Bc _
lemma b12 {i:ℕ} {r:ℝ} (h:Cell i r):Bd (Numerics.l12 i) (Numerics.u12 i) ((-0.25000000:ℝ)*(r*r)) := Bm (b11 h) (b1 h)
lemma b13 {i:ℕ} {r:ℝ} (h:Cell i r):Bd (Numerics.l13 i) (Numerics.u13 i) (Real.exp ((-0.25000000:ℝ)*(r*r))) := Be (b12 h)
lemma b14 {i:ℕ} {r:ℝ} (h:Cell i r):Bd (Numerics.l14 i) (Numerics.u14 i) (-0.60000000:ℝ) := Bc _
lemma b15 {i:ℕ} {r:ℝ} (h:Cell i r):Bd (Numerics.l15 i) (Numerics.u15 i) ((-0.60000000:ℝ)*(r*r)) := Bm (b14 h) (b1 h)
lemma b16 {i:ℕ} {r:ℝ} (h:Cell i r):Bd (Numerics.l16 i) (Numerics.u16 i) (Real.exp ((-0.60000000:ℝ)*(r*r))) := Be (b15 h)
lemma b17 {i:ℕ} {r:ℝ} (h:Cell i r):Bd (Numerics.l17 i) (Numerics.u17 i) (-1.40000000:ℝ) := Bc _
lemma b18 {i:ℕ} {r:ℝ} (h:Cell i r):Bd (Numerics.l18 i) (Numerics.u18 i) ((-1.40000000:ℝ)*(r*r)) := Bm (b17 h) (b1 h)
lemma b19 {i:ℕ} {r:ℝ} (h:Cell i r):Bd (Numerics.l19 i) (Numerics.u19 i) (Real.exp ((-1.40000000:ℝ)*(r*r))) := Be (b18 h)
lemma b20 {i:ℕ} {r:ℝ} (h:Cell i r):Bd (Numerics.l20 i) (Numerics.u20 i) (-3.50000000:ℝ) := Bc _
lemma b21 {i:ℕ} {r:ℝ} (h:Cell i r):Bd (Numerics.l21 i) (Numerics.u21 i) ((-3.50000000:ℝ)*(r*r)) := Bm (b20 h) (b1 h)
lemma b22 {i:ℕ} {r:ℝ} (h:Cell i r):Bd (Numerics.l22 i) (Numerics.u22 i) (Real.exp ((-3.50000000:ℝ)*(r*r))) := Be (b21 h)
lemma b23 {i:ℕ} {r:ℝ} (h:Cell i r):Bd (Numerics.l23 i) (Numerics.u23 i) (-9:ℝ) := Bc _
lemma b24 {i:ℕ} {r:ℝ} (h:Cell i r):Bd (Numerics.l24 i) (Numerics.u24 i) ((-9:ℝ)*(r*r)) := Bm (b23 h) (b1 h)
lemma b25 {i:ℕ} {r:ℝ} (h:Cell i r):Bd (Numerics.l25 i) (Numerics.u25 i) (Real.exp ((-9:ℝ)*(r*r))) := Be (b24 h)
lemma b26 {i:ℕ} {r:ℝ} (h:Cell i r):Bd (Numerics.l26 i) (Numerics.u26 i) (-27:ℝ) := Bc _
lemma b27 {i:ℕ} {r:ℝ} (h:Cell i r):Bd (Numerics.l27 i) (Numerics.u27 i) ((-27:ℝ)*(r*r)) := Bm (b26 h) (b1 h)
lemma b28 {i:ℕ} {r:ℝ} (h:Cell i r):Bd (Numerics.l28 i) (Numerics.u28 i) (Real.exp ((-27:ℝ)*(r*r))) := Be (b27 h)
lemma b29 {i:ℕ} {r:ℝ} (h:Cell i r):Bd (Numerics.l29 i) (Numerics.u29 i) (-100:ℝ) := Bc _
lemma b30 {i:ℕ} {r:ℝ} (h:Cell i r):Bd (Numerics.l30 i) (Numerics.u30 i) ((-100:ℝ)*(r*r)) := Bm (b29 h) (b1 h)
lemma b31 {i:ℕ} {r:ℝ} (h:Cell i r):Bd (Numerics.l31 i) (Numerics.u31 i) (Real.exp ((-100:ℝ)*(r*r))) := Be (b30 h)
lemma b32 {i:ℕ} {r:ℝ} (h:Cell i r):Bd (Numerics.l32 i) (Numerics.u32 i) (0.09366907:ℝ) := Bc _
lemma b33 {i:ℕ} {r:ℝ} (h:Cell i r):Bd (Numerics.l33 i) (Numerics.u33 i) ((0.09366907:ℝ)*(Real.exp ((0:ℝ)*(r*r)))) := Bm (b32 h) (b10 h)

-- Left out here: 14 repetitive declarations (b34, b35, b36, …, b47).
lemma b48 {i:ℕ} {r:ℝ} (h:Cell i r):Bd (Numerics.l48 i) (Numerics.u48 i) (((0.09366907:ℝ)*(Real.exp ((0:ℝ)*(r*r))))+((-1.50112086:ℝ)*(Real.exp ((-0.25000000:ℝ)*(r*r))))) := Ba (b33 h) (b35 h)
lemma b49 {i:ℕ} {r:ℝ} (h:Cell i r):Bd (Numerics.l49 i) (Numerics.u49 i) ((((0.09366907:ℝ)*(Real.exp ((0:ℝ)*(r*r))))+((-1.50112086:ℝ)*(Real.exp ((-0.25000000:ℝ)*(r*r)))))+((3.90739494:ℝ)*(Real.exp ((-0.60000000:ℝ)*(r*r))))) := Ba (b48 h) (b37 h)
lemma b50 {i:ℕ} {r:ℝ} (h:Cell i r):Bd (Numerics.l50 i) (Numerics.u50 i) (((((0.09366907:ℝ)*(Real.exp ((0:ℝ)*(r*r))))+((-1.50112086:ℝ)*(Real.exp ((-0.25000000:ℝ)*(r*r)))))+((3.90739494:ℝ)*(Real.exp ((-0.60000000:ℝ)*(r*r)))))+((-1.66245587:ℝ)*(Real.exp ((-1.40000000:ℝ)*(r*r))))) := Ba (b49 h) (b39 h)
lemma b51 {i:ℕ} {r:ℝ} (h:Cell i r):Bd (Numerics.l51 i) (Numerics.u51 i) ((((((0.09366907:ℝ)*(Real.exp ((0:ℝ)*(r*r))))+((-1.50112086:ℝ)*(Real.exp ((-0.25000000:ℝ)*(r*r)))))+((3.90739494:ℝ)*(Real.exp ((-0.60000000:ℝ)*(r*r)))))+((-1.66245587:ℝ)*(Real.exp ((-1.40000000:ℝ)*(r*r)))))+((1.20322421:ℝ)*(Real.exp ((-3.50000000:ℝ)*(r*r))))) := Ba (b50 h) (b41 h)
lemma b52 {i:ℕ} {r:ℝ} (h:Cell i r):Bd (Numerics.l52 i) (Numerics.u52 i) (((((((0.09366907:ℝ)*(Real.exp ((0:ℝ)*(r*r))))+((-1.50112086:ℝ)*(Real.exp ((-0.25000000:ℝ)*(r*r)))))+((3.90739494:ℝ)*(Real.exp ((-0.60000000:ℝ)*(r*r)))))+((-1.66245587:ℝ)*(Real.exp ((-1.40000000:ℝ)*(r*r)))))+((1.20322421:ℝ)*(Real.exp ((-3.50000000:ℝ)*(r*r)))))+((0.53290075:ℝ)*(Real.exp ((-9:ℝ)*(r*r))))) := Ba (b51 h) (b43 h)
lemma b53 {i:ℕ} {r:ℝ} (h:Cell i r):Bd (Numerics.l53 i) (Numerics.u53 i) ((((((((0.09366907:ℝ)*(Real.exp ((0:ℝ)*(r*r))))+((-1.50112086:ℝ)*(Real.exp ((-0.25000000:ℝ)*(r*r)))))+((3.90739494:ℝ)*(Real.exp ((-0.60000000:ℝ)*(r*r)))))+((-1.66245587:ℝ)*(Real.exp ((-1.40000000:ℝ)*(r*r)))))+((1.20322421:ℝ)*(Real.exp ((-3.50000000:ℝ)*(r*r)))))+((0.53290075:ℝ)*(Real.exp ((-9:ℝ)*(r*r)))))+((0.35834511:ℝ)*(Real.exp ((-27:ℝ)*(r*r))))) := Ba (b52 h) (b45 h)
lemma b54 {i:ℕ} {r:ℝ} (h:Cell i r):Bd (Numerics.l54 i) (Numerics.u54 i) (((((((((0.09366907:ℝ)*(Real.exp ((0:ℝ)*(r*r))))+((-1.50112086:ℝ)*(Real.exp ((-0.25000000:ℝ)*(r*r)))))+((3.90739494:ℝ)*(Real.exp ((-0.60000000:ℝ)*(r*r)))))+((-1.66245587:ℝ)*(Real.exp ((-1.40000000:ℝ)*(r*r)))))+((1.20322421:ℝ)*(Real.exp ((-3.50000000:ℝ)*(r*r)))))+((0.53290075:ℝ)*(Real.exp ((-9:ℝ)*(r*r)))))+((0.35834511:ℝ)*(Real.exp ((-27:ℝ)*(r*r)))))+((1.08655642:ℝ)*(Real.exp ((-100:ℝ)*(r*r))))) := Ba (b53 h) (b47 h)
lemma b55 {i:ℕ} {r:ℝ} (h:Cell i r):Bd (Numerics.l55 i) (Numerics.u55 i) ((Real.exp ((0:ℝ)*(r*r)))*(0:ℝ)) := Bm (b10 h) (b8 h)
lemma b56 {i:ℕ} {r:ℝ} (h:Cell i r):Bd (Numerics.l56 i) (Numerics.u56 i) ((0.09366907:ℝ)*((Real.exp ((0:ℝ)*(r*r)))*(0:ℝ))) := Bm (b32 h) (b55 h)
lemma b57 {i:ℕ} {r:ℝ} (h:Cell i r):Bd (Numerics.l57 i) (Numerics.u57 i) ((Real.exp ((-0.25000000:ℝ)*(r*r)))*(-0.25000000:ℝ)) := Bm (b13 h) (b11 h)
lemma b58 {i:ℕ} {r:ℝ} (h:Cell i r):Bd (Numerics.l58 i) (Numerics.u58 i) ((-1.50112086:ℝ)*((Real.exp ((-0.25000000:ℝ)*(r*r)))*(-0.25000000:ℝ))) := Bm (b34 h) (b57 h)
lemma b59 {i:ℕ} {r:ℝ} (h:Cell i r):Bd (Numerics.l59 i) (Numerics.u59 i) ((Real.exp ((-0.60000000:ℝ)*(r*r)))*(-0.60000000:ℝ)) := Bm (b16 h) (b14 h)
lemma b60 {i:ℕ} {r:ℝ} (h:Cell i r):Bd (Numerics.l60 i) (Numerics.u60 i) ((3.90739494:ℝ)*((Real.exp ((-0.60000000:ℝ)*(r*r)))*(-0.60000000:ℝ))) := Bm (b36 h) (b59 h)
lemma b61 {i:ℕ} {r:ℝ} (h:Cell i r):Bd (Numerics.l61 i) (Numerics.u61 i) ((Real.exp ((-1.40000000:ℝ)*(r*r)))*(-1.40000000:ℝ)) := Bm (b19 h) (b17 h)
lemma b62 {i:ℕ} {r:ℝ} (h:Cell i r):Bd (Numerics.l62 i) (Numerics.u62 i) ((-1.66245587:ℝ)*((Real.exp ((-1.40000000:ℝ)*(r*r)))*(-1.40000000:ℝ))) := Bm (b38 h) (b61 h)
lemma b63 {i:ℕ} {r:ℝ} (h:Cell i r):Bd (Numerics.l63 i) (Numerics.u63 i) ((Real.exp ((-3.50000000:ℝ)*(r*r)))*(-3.50000000:ℝ)) := Bm (b22 h) (b20 h)
lemma b64 {i:ℕ} {r:ℝ} (h:Cell i r):Bd (Numerics.l64 i) (Numerics.u64 i) ((1.20322421:ℝ)*((Real.exp ((-3.50000000:ℝ)*(r*r)))*(-3.50000000:ℝ))) := Bm (b40 h) (b63 h)
lemma b65 {i:ℕ} {r:ℝ} (h:Cell i r):Bd (Numerics.l65 i) (Numerics.u65 i) ((Real.exp ((-9:ℝ)*(r*r)))*(-9:ℝ)) := Bm (b25 h) (b23 h)
lemma b66 {i:ℕ} {r:ℝ} (h:Cell i r):Bd (Numerics.l66 i) (Numerics.u66 i) ((0.53290075:ℝ)*((Real.exp ((-9:ℝ)*(r*r)))*(-9:ℝ))) := Bm (b42 h) (b65 h)
lemma b67 {i:ℕ} {r:ℝ} (h:Cell i r):Bd (Numerics.l67 i) (Numerics.u67 i) ((Real.exp ((-27:ℝ)*(r*r)))*(-27:ℝ)) := Bm (b28 h) (b26 h)
lemma b68 {i:ℕ} {r:ℝ} (h:Cell i r):Bd (Numerics.l68 i) (Numerics.u68 i) ((0.35834511:ℝ)*((Real.exp ((-27:ℝ)*(r*r)))*(-27:ℝ))) := Bm (b44 h) (b67 h)
lemma b69 {i:ℕ} {r:ℝ} (h:Cell i r):Bd (Numerics.l69 i) (Numerics.u69 i) ((Real.exp ((-100:ℝ)*(r*r)))*(-100:ℝ)) := Bm (b31 h) (b29 h)
lemma b70 {i:ℕ} {r:ℝ} (h:Cell i r):Bd (Numerics.l70 i) (Numerics.u70 i) ((1.08655642:ℝ)*((Real.exp ((-100:ℝ)*(r*r)))*(-100:ℝ))) := Bm (b46 h) (b69 h)
lemma b71 {i:ℕ} {r:ℝ} (h:Cell i r):Bd (Numerics.l71 i) (Numerics.u71 i) (((0.09366907:ℝ)*((Real.exp ((0:ℝ)*(r*r)))*(0:ℝ)))+((-1.50112086:ℝ)*((Real.exp ((-0.25000000:ℝ)*(r*r)))*(-0.25000000:ℝ)))) := Ba (b56 h) (b58 h)
lemma b72 {i:ℕ} {r:ℝ} (h:Cell i r):Bd (Numerics.l72 i) (Numerics.u72 i) ((((0.09366907:ℝ)*((Real.exp ((0:ℝ)*(r*r)))*(0:ℝ)))+((-1.50112086:ℝ)*((Real.exp ((-0.25000000:ℝ)*(r*r)))*(-0.25000000:ℝ))))+((3.90739494:ℝ)*((Real.exp ((-0.60000000:ℝ)*(r*r)))*(-0.60000000:ℝ)))) := Ba (b71 h) (b60 h)
lemma b73 {i:ℕ} {r:ℝ} (h:Cell i r):Bd (Numerics.l73 i) (Numerics.u73 i) (((((0.09366907:ℝ)*((Real.exp ((0:ℝ)*(r*r)))*(0:ℝ)))+((-1.50112086:ℝ)*((Real.exp ((-0.25000000:ℝ)*(r*r)))*(-0.25000000:ℝ))))+((3.90739494:ℝ)*((Real.exp ((-0.60000000:ℝ)*(r*r)))*(-0.60000000:ℝ))))+((-1.66245587:ℝ)*((Real.exp ((-1.40000000:ℝ)*(r*r)))*(-1.40000000:ℝ)))) := Ba (b72 h) (b62 h)
lemma b74 {i:ℕ} {r:ℝ} (h:Cell i r):Bd (Numerics.l74 i) (Numerics.u74 i) ((((((0.09366907:ℝ)*((Real.exp ((0:ℝ)*(r*r)))*(0:ℝ)))+((-1.50112086:ℝ)*((Real.exp ((-0.25000000:ℝ)*(r*r)))*(-0.25000000:ℝ))))+((3.90739494:ℝ)*((Real.exp ((-0.60000000:ℝ)*(r*r)))*(-0.60000000:ℝ))))+((-1.66245587:ℝ)*((Real.exp ((-1.40000000:ℝ)*(r*r)))*(-1.40000000:ℝ))))+((1.20322421:ℝ)*((Real.exp ((-3.50000000:ℝ)*(r*r)))*(-3.50000000:ℝ)))) := Ba (b73 h) (b64 h)
lemma b75 {i:ℕ} {r:ℝ} (h:Cell i r):Bd (Numerics.l75 i) (Numerics.u75 i) (((((((0.09366907:ℝ)*((Real.exp ((0:ℝ)*(r*r)))*(0:ℝ)))+((-1.50112086:ℝ)*((Real.exp ((-0.25000000:ℝ)*(r*r)))*(-0.25000000:ℝ))))+((3.90739494:ℝ)*((Real.exp ((-0.60000000:ℝ)*(r*r)))*(-0.60000000:ℝ))))+((-1.66245587:ℝ)*((Real.exp ((-1.40000000:ℝ)*(r*r)))*(-1.40000000:ℝ))))+((1.20322421:ℝ)*((Real.exp ((-3.50000000:ℝ)*(r*r)))*(-3.50000000:ℝ))))+((0.53290075:ℝ)*((Real.exp ((-9:ℝ)*(r*r)))*(-9:ℝ)))) := Ba (b74 h) (b66 h)
lemma b76 {i:ℕ} {r:ℝ} (h:Cell i r):Bd (Numerics.l76 i) (Numerics.u76 i) ((((((((0.09366907:ℝ)*((Real.exp ((0:ℝ)*(r*r)))*(0:ℝ)))+((-1.50112086:ℝ)*((Real.exp ((-0.25000000:ℝ)*(r*r)))*(-0.25000000:ℝ))))+((3.90739494:ℝ)*((Real.exp ((-0.60000000:ℝ)*(r*r)))*(-0.60000000:ℝ))))+((-1.66245587:ℝ)*((Real.exp ((-1.40000000:ℝ)*(r*r)))*(-1.40000000:ℝ))))+((1.20322421:ℝ)*((Real.exp ((-3.50000000:ℝ)*(r*r)))*(-3.50000000:ℝ))))+((0.53290075:ℝ)*((Real.exp ((-9:ℝ)*(r*r)))*(-9:ℝ))))+((0.35834511:ℝ)*((Real.exp ((-27:ℝ)*(r*r)))*(-27:ℝ)))) := Ba (b75 h) (b68 h)
lemma b77 {i:ℕ} {r:ℝ} (h:Cell i r):Bd (Numerics.l77 i) (Numerics.u77 i) (((((((((0.09366907:ℝ)*((Real.exp ((0:ℝ)*(r*r)))*(0:ℝ)))+((-1.50112086:ℝ)*((Real.exp ((-0.25000000:ℝ)*(r*r)))*(-0.25000000:ℝ))))+((3.90739494:ℝ)*((Real.exp ((-0.60000000:ℝ)*(r*r)))*(-0.60000000:ℝ))))+((-1.66245587:ℝ)*((Real.exp ((-1.40000000:ℝ)*(r*r)))*(-1.40000000:ℝ))))+((1.20322421:ℝ)*((Real.exp ((-3.50000000:ℝ)*(r*r)))*(-3.50000000:ℝ))))+((0.53290075:ℝ)*((Real.exp ((-9:ℝ)*(r*r)))*(-9:ℝ))))+((0.35834511:ℝ)*((Real.exp ((-27:ℝ)*(r*r)))*(-27:ℝ))))+((1.08655642:ℝ)*((Real.exp ((-100:ℝ)*(r*r)))*(-100:ℝ)))) := Ba (b76 h) (b70 h)
lemma b78 {i:ℕ} {r:ℝ} (h:Cell i r):Bd (Numerics.l78 i) (Numerics.u78 i) ((expNegInvGlue ((3:ℝ)*((5.56960000:ℝ)-(r*r))))*(((((((((0.09366907:ℝ)*(Real.exp ((0:ℝ)*(r*r))))+((-1.50112086:ℝ)*(Real.exp ((-0.25000000:ℝ)*(r*r)))))+((3.90739494:ℝ)*(Real.exp ((-0.60000000:ℝ)*(r*r)))))+((-1.66245587:ℝ)*(Real.exp ((-1.40000000:ℝ)*(r*r)))))+((1.20322421:ℝ)*(Real.exp ((-3.50000000:ℝ)*(r*r)))))+((0.53290075:ℝ)*(Real.exp ((-9:ℝ)*(r*r)))))+((0.35834511:ℝ)*(Real.exp ((-27:ℝ)*(r*r)))))+((1.08655642:ℝ)*(Real.exp ((-100:ℝ)*(r*r)))))) := Bm (b6 h) (b54 h)
def fg (t:ℝ):ℝ := ((expNegInvGlue ((3:ℝ)*((5.56960000:ℝ)-t)))*(((((((((0.09366907:ℝ)*(Real.exp ((0:ℝ)*t)))+((-1.50112086:ℝ)*(Real.exp ((-0.25000000:ℝ)*t))))+((3.90739494:ℝ)*(Real.exp ((-0.60000000:ℝ)*t))))+((-1.66245587:ℝ)*(Real.exp ((-1.40000000:ℝ)*t))))+((1.20322421:ℝ)*(Real.exp ((-3.50000000:ℝ)*t))))+((0.53290075:ℝ)*(Real.exp ((-9:ℝ)*t))))+((0.35834511:ℝ)*(Real.exp ((-27:ℝ)*t))))+((1.08655642:ℝ)*(Real.exp ((-100:ℝ)*t)))))
lemma b79 {i:ℕ} {r:ℝ} (h:Cell i r):Bd (Numerics.l79 i) (Numerics.u79 i) (-3:ℝ) := Bc _
lemma b80 {i:ℕ} {r:ℝ} (h:Cell i r):Bd (Numerics.l80 i) (Numerics.u80 i) ((gd ((3:ℝ)*((5.56960000:ℝ)-(r*r))))*(-3:ℝ)) := Bm (b7 h) (b79 h)
lemma b81 {i:ℕ} {r:ℝ} (h:Cell i r):Bd (Numerics.l81 i) (Numerics.u81 i) (((gd ((3:ℝ)*((5.56960000:ℝ)-(r*r))))*(-3:ℝ))*(((((((((0.09366907:ℝ)*(Real.exp ((0:ℝ)*(r*r))))+((-1.50112086:ℝ)*(Real.exp ((-0.25000000:ℝ)*(r*r)))))+((3.90739494:ℝ)*(Real.exp ((-0.60000000:ℝ)*(r*r)))))+((-1.66245587:ℝ)*(Real.exp ((-1.40000000:ℝ)*(r*r)))))+((1.20322421:ℝ)*(Real.exp ((-3.50000000:ℝ)*(r*r)))))+((0.53290075:ℝ)*(Real.exp ((-9:ℝ)*(r*r)))))+((0.35834511:ℝ)*(Real.exp ((-27:ℝ)*(r*r)))))+((1.08655642:ℝ)*(Real.exp ((-100:ℝ)*(r*r)))))) := Bm (b80 h) (b54 h)
lemma b82 {i:ℕ} {r:ℝ} (h:Cell i r):Bd (Numerics.l82 i) (Numerics.u82 i) ((expNegInvGlue ((3:ℝ)*((5.56960000:ℝ)-(r*r))))*(((((((((0.09366907:ℝ)*((Real.exp ((0:ℝ)*(r*r)))*(0:ℝ)))+((-1.50112086:ℝ)*((Real.exp ((-0.25000000:ℝ)*(r*r)))*(-0.25000000:ℝ))))+((3.90739494:ℝ)*((Real.exp ((-0.60000000:ℝ)*(r*r)))*(-0.60000000:ℝ))))+((-1.66245587:ℝ)*((Real.exp ((-1.40000000:ℝ)*(r*r)))*(-1.40000000:ℝ))))+((1.20322421:ℝ)*((Real.exp ((-3.50000000:ℝ)*(r*r)))*(-3.50000000:ℝ))))+((0.53290075:ℝ)*((Real.exp ((-9:ℝ)*(r*r)))*(-9:ℝ))))+((0.35834511:ℝ)*((Real.exp ((-27:ℝ)*(r*r)))*(-27:ℝ))))+((1.08655642:ℝ)*((Real.exp ((-100:ℝ)*(r*r)))*(-100:ℝ))))) := Bm (b6 h) (b77 h)
lemma b83 {i:ℕ} {r:ℝ} (h:Cell i r):Bd (Numerics.l83 i) (Numerics.u83 i) ((((gd ((3:ℝ)*((5.56960000:ℝ)-(r*r))))*(-3:ℝ))*(((((((((0.09366907:ℝ)*(Real.exp ((0:ℝ)*(r*r))))+((-1.50112086:ℝ)*(Real.exp ((-0.25000000:ℝ)*(r*r)))))+((3.90739494:ℝ)*(Real.exp ((-0.60000000:ℝ)*(r*r)))))+((-1.66245587:ℝ)*(Real.exp ((-1.40000000:ℝ)*(r*r)))))+((1.20322421:ℝ)*(Real.exp ((-3.50000000:ℝ)*(r*r)))))+((0.53290075:ℝ)*(Real.exp ((-9:ℝ)*(r*r)))))+((0.35834511:ℝ)*(Real.exp ((-27:ℝ)*(r*r)))))+((1.08655642:ℝ)*(Real.exp ((-100:ℝ)*(r*r))))))+((expNegInvGlue ((3:ℝ)*((5.56960000:ℝ)-(r*r))))*(((((((((0.09366907:ℝ)*((Real.exp ((0:ℝ)*(r*r)))*(0:ℝ)))+((-1.50112086:ℝ)*((Real.exp ((-0.25000000:ℝ)*(r*r)))*(-0.25000000:ℝ))))+((3.90739494:ℝ)*((Real.exp ((-0.60000000:ℝ)*(r*r)))*(-0.60000000:ℝ))))+((-1.66245587:ℝ)*((Real.exp ((-1.40000000:ℝ)*(r*r)))*(-1.40000000:ℝ))))+((1.20322421:ℝ)*((Real.exp ((-3.50000000:ℝ)*(r*r)))*(-3.50000000:ℝ))))+((0.53290075:ℝ)*((Real.exp ((-9:ℝ)*(r*r)))*(-9:ℝ))))+((0.35834511:ℝ)*((Real.exp ((-27:ℝ)*(r*r)))*(-27:ℝ))))+((1.08655642:ℝ)*((Real.exp ((-100:ℝ)*(r*r)))*(-100:ℝ)))))) := Ba (b81 h) (b82 h)
def fg1 (t:ℝ):ℝ := ((((gd ((3:ℝ)*((5.56960000:ℝ)-t)))*(-3:ℝ))*(((((((((0.09366907:ℝ)*(Real.exp ((0:ℝ)*t)))+((-1.50112086:ℝ)*(Real.exp ((-0.25000000:ℝ)*t))))+((3.90739494:ℝ)*(Real.exp ((-0.60000000:ℝ)*t))))+((-1.66245587:ℝ)*(Real.exp ((-1.40000000:ℝ)*t))))+((1.20322421:ℝ)*(Real.exp ((-3.50000000:ℝ)*t))))+((0.53290075:ℝ)*(Real.exp ((-9:ℝ)*t))))+((0.35834511:ℝ)*(Real.exp ((-27:ℝ)*t))))+((1.08655642:ℝ)*(Real.exp ((-100:ℝ)*t)))))+((expNegInvGlue ((3:ℝ)*((5.56960000:ℝ)-t)))*(((((((((0.09366907:ℝ)*((Real.exp ((0:ℝ)*t))*(0:ℝ)))+((-1.50112086:ℝ)*((Real.exp ((-0.25000000:ℝ)*t))*(-0.25000000:ℝ))))+((3.90739494:ℝ)*((Real.exp ((-0.60000000:ℝ)*t))*(-0.60000000:ℝ))))+((-1.66245587:ℝ)*((Real.exp ((-1.40000000:ℝ)*t))*(-1.40000000:ℝ))))+((1.20322421:ℝ)*((Real.exp ((-3.50000000:ℝ)*t))*(-3.50000000:ℝ))))+((0.53290075:ℝ)*((Real.exp ((-9:ℝ)*t))*(-9:ℝ))))+((0.35834511:ℝ)*((Real.exp ((-27:ℝ)*t))*(-27:ℝ))))+((1.08655642:ℝ)*((Real.exp ((-100:ℝ)*t))*(-100:ℝ))))))
lemma fgd (t):HasDerivAt fg (fg1 t) t := by
 unfold fg fg1
 exact (dE t).fun_mul ((((((((dG _ _ t).fun_add (dG _ _ t)).fun_add (dG _ _ t)).fun_add (dG _ _ t)).fun_add (dG _ _ t)).fun_add (dG _ _ t)).fun_add (dG _ _ t)).fun_add (dG _ _ t))
@[fun_prop] lemma fgs:ContDiff ℝ (⊤:ℕ∞) fg := by unfold fg;/-> ⊢ ContDiff ℝ ↑⊤ fun t => expNegInvGlue (3 * (5.56960000 - t)) * (9366907e-8 * Real.exp (0 * t) + -1.50112086 * Real.exp (-0.25000000 * t) + 3.90739494 * Real.exp (-0.60000000 * t) + -1.66245587 * Real.exp (-1.40000000 * t) + 1.20322421 * Real.exp (-3.50000000 * t) + 0.53290075 * Real.exp (-9 * t) + 0.35834511 * Real.exp (-27 * t) + 1.08655642 * Real.exp (-100 * t)) -/ exact (expNegInvGlue.contDiff.comp (by fun_prop)).mul (by fun_prop)
@[fun_prop] lemma fgc:Continuous fg := fgs.continuous
@[fun_prop] lemma fge:Continuous fg1 := (fgs.continuous_deriv (by simp)).congr fun t=>(fgd t).deriv
lemma fgz {t:ℝ} (h:5.5696≤t):fg t=0∧fg1 t=0 := by simp only [fg,fg1,gd,Ez h,zero_mul,zero_div,add_zero,and_self]

-- Left out here: 44 repetitive declarations (b84, b85, b86, …, fa1).
lemma fad (t):HasDerivAt fa (fa1 t) t := by
 unfold fa fa1
 exact (dE t).fun_mul ((((((((dG _ _ t).fun_add (dG _ _ t)).fun_add (dG _ _ t)).fun_add (dG _ _ t)).fun_add (dG _ _ t)).fun_add (dG _ _ t)).fun_add (dG _ _ t)).fun_add (dG _ _ t))
@[fun_prop] lemma fas:ContDiff ℝ (⊤:ℕ∞) fa := by unfold fa;/-> ⊢ ContDiff ℝ ↑⊤ fun t => expNegInvGlue (3 * (5.56960000 - t)) * (1.74748172 * Real.exp (0 * t) + -0.22576863 * Real.exp (-0.25000000 * t) + 0.71515364 * Real.exp (-0.60000000 * t) + -1.08491977 * Real.exp (-1.40000000 * t) + -110181e-8 * Real.exp (-3.50000000 * t) + -0.39104378 * Real.exp (-9 * t) + -0.14746352 * Real.exp (-27 * t) + -0.17986492 * Real.exp (-100 * t)) -/ exact (expNegInvGlue.contDiff.comp (by fun_prop)).mul (by fun_prop)
@[fun_prop] lemma fac:Continuous fa := fas.continuous
@[fun_prop] lemma fae:Continuous fa1 := (fas.continuous_deriv (by simp)).congr fun t=>(fad t).deriv
lemma faz {t:ℝ} (h:5.5696≤t):fa t=0∧fa1 t=0 := by simp only [fa,fa1,gd,Ez h,zero_mul,zero_div,add_zero,and_self]

-- Left out here: 44 repetitive declarations (b126, b127, b128, …, fy1).
lemma fyd (t):HasDerivAt fy (fy1 t) t := by
 unfold fy fy1
 exact (dE t).fun_mul ((((((((dG _ _ t).fun_add (dG _ _ t)).fun_add (dG _ _ t)).fun_add (dG _ _ t)).fun_add (dG _ _ t)).fun_add (dG _ _ t)).fun_add (dG _ _ t)).fun_add (dG _ _ t))
@[fun_prop] lemma fys:ContDiff ℝ (⊤:ℕ∞) fy := by unfold fy;/-> ⊢ ContDiff ℝ ↑⊤ fun t => expNegInvGlue (3 * (5.56960000 - t)) * (0.41489010 * Real.exp (0 * t) + -0.40162661 * Real.exp (-0.25000000 * t) + -0.66164657 * Real.exp (-0.60000000 * t) + 0.68787386 * Real.exp (-1.40000000 * t) + -0.24220008 * Real.exp (-3.50000000 * t) + 6431350e-8 * Real.exp (-9 * t) + 2564002e-8 * Real.exp (-27 * t) + -200340e-8 * Real.exp (-100 * t)) -/ exact (expNegInvGlue.contDiff.comp (by fun_prop)).mul (by fun_prop)
@[fun_prop] lemma fyc:Continuous fy := fys.continuous
@[fun_prop] lemma fye:Continuous fy1 := (fys.continuous_deriv (by simp)).congr fun t=>(fyd t).deriv
lemma fyz {t:ℝ} (h:5.5696≤t):fy t=0∧fy1 t=0 := by simp only [fy,fy1,gd,Ez h,zero_mul,zero_div,add_zero,and_self]
lemma b168 {i:ℕ} {r:ℝ} (h:Cell i r):Bd (Numerics.l168 i) (Numerics.u168 i) (2:ℝ) := Bc _
lemma b169 {i:ℕ} {r:ℝ} (h:Cell i r):Bd (Numerics.l169 i) (Numerics.u169 i) (4:ℝ) := Bc _
lemma b170 {i:ℕ} {r:ℝ} (h:Cell i r):Bd (Numerics.l170 i) (Numerics.u170 i) (5.57950500:ℝ) := Bc _
lemma b171 {i:ℕ} {r:ℝ} (h:Cell i r):Bd (Numerics.l171 i) (Numerics.u171 i) (5:ℝ) := Bc _
lemma b172 {i:ℕ} {r:ℝ} (h:Cell i r):Bd (Numerics.l172 i) (Numerics.u172 i) (cq 5.57950500 (r*r)) := Bq (by norm_num) (b1 h)
lemma b173 {i:ℕ} {r:ℝ} (h:Cell i r):Bd (Numerics.l173 i) (Numerics.u173 i) ((5:ℝ)*(cq 5.57950500 (r*r))) := Bm (b171 h) (b172 h)
lemma b174 {i:ℕ} {r:ℝ} (h:Cell i r):Bd (Numerics.l174 i) (Numerics.u174 i) (8.96427000:ℝ) := Bc _
lemma b175 {i:ℕ} {r:ℝ} (h:Cell i r):Bd (Numerics.l175 i) (Numerics.u175 i) (cq 8.96427000 (r*r)) := Bq (by norm_num) (b1 h)
lemma b176 {i:ℕ} {r:ℝ} (h:Cell i r):Bd (Numerics.l176 i) (Numerics.u176 i) ((4:ℝ)*(cq 8.96427000 (r*r))) := Bm (b169 h) (b175 h)
lemma b177 {i:ℕ} {r:ℝ} (h:Cell i r):Bd (Numerics.l177 i) (Numerics.u177 i) (15.28810000:ℝ) := Bc _
lemma b178 {i:ℕ} {r:ℝ} (h:Cell i r):Bd (Numerics.l178 i) (Numerics.u178 i) (1:ℝ) := Bc _
lemma b179 {i:ℕ} {r:ℝ} (h:Cell i r):Bd (Numerics.l179 i) (Numerics.u179 i) (cq 15.28810000 (r*r)) := Bq (by norm_num) (b1 h)
lemma b180 {i:ℕ} {r:ℝ} (h:Cell i r):Bd (Numerics.l180 i) (Numerics.u180 i) ((1:ℝ)*(cq 15.28810000 (r*r))) := Bm (b178 h) (b179 h)
lemma b181 {i:ℕ} {r:ℝ} (h:Cell i r):Bd (Numerics.l181 i) (Numerics.u181 i) (16.42269900:ℝ) := Bc _
lemma b182 {i:ℕ} {r:ℝ} (h:Cell i r):Bd (Numerics.l182 i) (Numerics.u182 i) (cq 16.42269900 (r*r)) := Bq (by norm_num) (b1 h)
lemma b183 {i:ℕ} {r:ℝ} (h:Cell i r):Bd (Numerics.l183 i) (Numerics.u183 i) ((1:ℝ)*(cq 16.42269900 (r*r))) := Bm (b178 h) (b182 h)
lemma b184 {i:ℕ} {r:ℝ} (h:Cell i r):Bd (Numerics.l184 i) (Numerics.u184 i) ((fg (r*r))*(fa (r*r))) := Bm (b78 h) (b122 h)
lemma b185 {i:ℕ} {r:ℝ} (h:Cell i r):Bd (Numerics.l185 i) (Numerics.u185 i) ((1:ℝ)-((fg (r*r))*(fa (r*r)))) := Bs (b178 h) (b184 h)
lemma b186 {i:ℕ} {r:ℝ} (h:Cell i r):Bd (Numerics.l186 i) (Numerics.u186 i) ((2:ℝ)*(fa (r*r))) := Bm (b168 h) (b122 h)
lemma b187 {i:ℕ} {r:ℝ} (h:Cell i r):Bd (Numerics.l187 i) (Numerics.u187 i) (((2:ℝ)*(fa (r*r)))*(fa (r*r))) := Bm (b186 h) (b122 h)
lemma b188 {i:ℕ} {r:ℝ} (h:Cell i r):Bd (Numerics.l188 i) (Numerics.u188 i) (((1:ℝ)-((fg (r*r))*(fa (r*r))))+(((2:ℝ)*(fa (r*r)))*(fa (r*r)))) := Ba (b185 h) (b187 h)
lemma b189 {i:ℕ} {r:ℝ} (h:Cell i r):Bd (Numerics.l189 i) (Numerics.u189 i) ((fg1 (r*r))*(fa (r*r))) := Bm (b83 h) (b122 h)
lemma b190 {i:ℕ} {r:ℝ} (h:Cell i r):Bd (Numerics.l190 i) (Numerics.u190 i) ((fg (r*r))*(fa1 (r*r))) := Bm (b78 h) (b125 h)
lemma b191 {i:ℕ} {r:ℝ} (h:Cell i r):Bd (Numerics.l191 i) (Numerics.u191 i) (((fg1 (r*r))*(fa (r*r)))-((fg (r*r))*(fa1 (r*r)))) := Bs (b189 h) (b190 h)
lemma b192 {i:ℕ} {r:ℝ} (h:Cell i r):Bd (Numerics.l192 i) (Numerics.u192 i) ((fg1 (r*r))*(fg1 (r*r))) := Bm (b83 h) (b83 h)
lemma b193 {i:ℕ} {r:ℝ} (h:Cell i r):Bd (Numerics.l193 i) (Numerics.u193 i) (((fg1 (r*r))*(fg1 (r*r)))*(r*r)) := Bm (b192 h) (b1 h)
lemma b194 {i:ℕ} {r:ℝ} (h:Cell i r):Bd (Numerics.l194 i) (Numerics.u194 i) ((((fg1 (r*r))*(fa (r*r)))-((fg (r*r))*(fa1 (r*r))))+(((fg1 (r*r))*(fg1 (r*r)))*(r*r))) := Ba (b191 h) (b193 h)
lemma b195 {i:ℕ} {r:ℝ} (h:Cell i r):Bd (Numerics.l195 i) (Numerics.u195 i) ((fy (r*r))*(fy (r*r))) := Bm (b164 h) (b164 h)
lemma b196 {i:ℕ} {r:ℝ} (h:Cell i r):Bd (Numerics.l196 i) (Numerics.u196 i) (1.00010000:ℝ) := Bc _
lemma b197 {i:ℕ} {r:ℝ} (h:Cell i r):Bd (Numerics.l197 i) (Numerics.u197 i) (((fy (r*r))*(fy (r*r)))*(1.00010000:ℝ)) := Bm (b195 h) (b196 h)
lemma b198 {i:ℕ} {r:ℝ} (h:Cell i r):Bd (Numerics.l198 i) (Numerics.u198 i) (((((fg1 (r*r))*(fa (r*r)))-((fg (r*r))*(fa1 (r*r))))+(((fg1 (r*r))*(fg1 (r*r)))*(r*r)))+(((fy (r*r))*(fy (r*r)))*(1.00010000:ℝ))) := Ba (b194 h) (b197 h)
lemma b199 {i:ℕ} {r:ℝ} (h:Cell i r):Bd (Numerics.l199 i) (Numerics.u199 i) ((2:ℝ)*(((((fg1 (r*r))*(fa (r*r)))-((fg (r*r))*(fa1 (r*r))))+(((fg1 (r*r))*(fg1 (r*r)))*(r*r)))+(((fy (r*r))*(fy (r*r)))*(1.00010000:ℝ)))) := Bm (b168 h) (b198 h)
lemma b200 {i:ℕ} {r:ℝ} (h:Cell i r):Bd (Numerics.l200 i) (Numerics.u200 i) ((fg (r*r))*(fg (r*r))) := Bm (b78 h) (b78 h)
lemma b201 {i:ℕ} {r:ℝ} (h:Cell i r):Bd (Numerics.l201 i) (Numerics.u201 i) (((5:ℝ)*(cq 5.57950500 (r*r)))*(5.57950500:ℝ)) := Bm (b173 h) (b170 h)
lemma b202 {i:ℕ} {r:ℝ} (h:Cell i r):Bd (Numerics.l202 i) (Numerics.u202 i) (((4:ℝ)*(cq 8.96427000 (r*r)))*(8.96427000:ℝ)) := Bm (b176 h) (b174 h)
lemma b203 {i:ℕ} {r:ℝ} (h:Cell i r):Bd (Numerics.l203 i) (Numerics.u203 i) (((1:ℝ)*(cq 15.28810000 (r*r)))*(15.28810000:ℝ)) := Bm (b180 h) (b177 h)
lemma b204 {i:ℕ} {r:ℝ} (h:Cell i r):Bd (Numerics.l204 i) (Numerics.u204 i) (((1:ℝ)*(cq 16.42269900 (r*r)))*(16.42269900:ℝ)) := Bm (b183 h) (b181 h)
lemma b205 {i:ℕ} {r:ℝ} (h:Cell i r):Bd (Numerics.l205 i) (Numerics.u205 i) ((((5:ℝ)*(cq 5.57950500 (r*r)))*(5.57950500:ℝ))+(((4:ℝ)*(cq 8.96427000 (r*r)))*(8.96427000:ℝ))) := Ba (b201 h) (b202 h)
lemma b206 {i:ℕ} {r:ℝ} (h:Cell i r):Bd (Numerics.l206 i) (Numerics.u206 i) (((((5:ℝ)*(cq 5.57950500 (r*r)))*(5.57950500:ℝ))+(((4:ℝ)*(cq 8.96427000 (r*r)))*(8.96427000:ℝ)))+(((1:ℝ)*(cq 15.28810000 (r*r)))*(15.28810000:ℝ))) := Ba (b205 h) (b203 h)
lemma b207 {i:ℕ} {r:ℝ} (h:Cell i r):Bd (Numerics.l207 i) (Numerics.u207 i) ((((((5:ℝ)*(cq 5.57950500 (r*r)))*(5.57950500:ℝ))+(((4:ℝ)*(cq 8.96427000 (r*r)))*(8.96427000:ℝ)))+(((1:ℝ)*(cq 15.28810000 (r*r)))*(15.28810000:ℝ)))+(((1:ℝ)*(cq 16.42269900 (r*r)))*(16.42269900:ℝ))) := Ba (b206 h) (b204 h)
lemma b208 {i:ℕ} {r:ℝ} (h:Cell i r):Bd (Numerics.l208 i) (Numerics.u208 i) (((fg (r*r))*(fg (r*r)))*((((((5:ℝ)*(cq 5.57950500 (r*r)))*(5.57950500:ℝ))+(((4:ℝ)*(cq 8.96427000 (r*r)))*(8.96427000:ℝ)))+(((1:ℝ)*(cq 15.28810000 (r*r)))*(15.28810000:ℝ)))+(((1:ℝ)*(cq 16.42269900 (r*r)))*(16.42269900:ℝ)))) := Bm (b200 h) (b207 h)
lemma b209 {i:ℕ} {r:ℝ} (h:Cell i r):Bd (Numerics.l209 i) (Numerics.u209 i) (((2:ℝ)*(((((fg1 (r*r))*(fa (r*r)))-((fg (r*r))*(fa1 (r*r))))+(((fg1 (r*r))*(fg1 (r*r)))*(r*r)))+(((fy (r*r))*(fy (r*r)))*(1.00010000:ℝ))))+(((fg (r*r))*(fg (r*r)))*((((((5:ℝ)*(cq 5.57950500 (r*r)))*(5.57950500:ℝ))+(((4:ℝ)*(cq 8.96427000 (r*r)))*(8.96427000:ℝ)))+(((1:ℝ)*(cq 15.28810000 (r*r)))*(15.28810000:ℝ)))+(((1:ℝ)*(cq 16.42269900 (r*r)))*(16.42269900:ℝ))))) := Ba (b199 h) (b208 h)
lemma b210 {i:ℕ} {r:ℝ} (h:Cell i r):Bd (Numerics.l210 i) (Numerics.u210 i) ((r*r)*(((2:ℝ)*(((((fg1 (r*r))*(fa (r*r)))-((fg (r*r))*(fa1 (r*r))))+(((fg1 (r*r))*(fg1 (r*r)))*(r*r)))+(((fy (r*r))*(fy (r*r)))*(1.00010000:ℝ))))+(((fg (r*r))*(fg (r*r)))*((((((5:ℝ)*(cq 5.57950500 (r*r)))*(5.57950500:ℝ))+(((4:ℝ)*(cq 8.96427000 (r*r)))*(8.96427000:ℝ)))+(((1:ℝ)*(cq 15.28810000 (r*r)))*(15.28810000:ℝ)))+(((1:ℝ)*(cq 16.42269900 (r*r)))*(16.42269900:ℝ)))))) := Bm (b1 h) (b209 h)
lemma b211 {i:ℕ} {r:ℝ} (h:Cell i r):Bd (Numerics.l211 i) (Numerics.u211 i) ((((1:ℝ)-((fg (r*r))*(fa (r*r))))+(((2:ℝ)*(fa (r*r)))*(fa (r*r))))+((r*r)*(((2:ℝ)*(((((fg1 (r*r))*(fa (r*r)))-((fg (r*r))*(fa1 (r*r))))+(((fg1 (r*r))*(fg1 (r*r)))*(r*r)))+(((fy (r*r))*(fy (r*r)))*(1.00010000:ℝ))))+(((fg (r*r))*(fg (r*r)))*((((((5:ℝ)*(cq 5.57950500 (r*r)))*(5.57950500:ℝ))+(((4:ℝ)*(cq 8.96427000 (r*r)))*(8.96427000:ℝ)))+(((1:ℝ)*(cq 15.28810000 (r*r)))*(15.28810000:ℝ)))+(((1:ℝ)*(cq 16.42269900 (r*r)))*(16.42269900:ℝ))))))) := Ba (b188 h) (b210 h)
def PP (t:ℝ):ℝ := ((((1:ℝ)-((fg t)*(fa t)))+(((2:ℝ)*(fa t))*(fa t)))+(t*(((2:ℝ)*(((((fg1 t)*(fa t))-((fg t)*(fa1 t)))+(((fg1 t)*(fg1 t))*t))+(((fy t)*(fy t))*(1.00010000:ℝ))))+(((fg t)*(fg t))*((((((5:ℝ)*(cq 5.57950500 t))*(5.57950500:ℝ))+(((4:ℝ)*(cq 8.96427000 t))*(8.96427000:ℝ)))+(((1:ℝ)*(cq 15.28810000 t))*(15.28810000:ℝ)))+(((1:ℝ)*(cq 16.42269900 t))*(16.42269900:ℝ)))))))
lemma b212 {i:ℕ} {r:ℝ} (h:Cell i r):Bd (Numerics.l212 i) (Numerics.u212 i) ((2:ℝ)*(r*r)) := Bm (b168 h) (b1 h)
lemma b213 {i:ℕ} {r:ℝ} (h:Cell i r):Bd (Numerics.l213 i) (Numerics.u213 i) ((fg (r*r))*(fy1 (r*r))) := Bm (b78 h) (b167 h)
lemma b214 {i:ℕ} {r:ℝ} (h:Cell i r):Bd (Numerics.l214 i) (Numerics.u214 i) ((fg1 (r*r))*(fy (r*r))) := Bm (b83 h) (b164 h)
lemma b215 {i:ℕ} {r:ℝ} (h:Cell i r):Bd (Numerics.l215 i) (Numerics.u215 i) (((fg (r*r))*(fy1 (r*r)))-((fg1 (r*r))*(fy (r*r)))) := Bs (b213 h) (b214 h)
lemma b216 {i:ℕ} {r:ℝ} (h:Cell i r):Bd (Numerics.l216 i) (Numerics.u216 i) (((2:ℝ)*(r*r))*(((fg (r*r))*(fy1 (r*r)))-((fg1 (r*r))*(fy (r*r))))) := Bm (b212 h) (b215 h)
lemma b217 {i:ℕ} {r:ℝ} (h:Cell i r):Bd (Numerics.l217 i) (Numerics.u217 i) ((4:ℝ)*(fa (r*r))) := Bm (b169 h) (b122 h)
lemma b218 {i:ℕ} {r:ℝ} (h:Cell i r):Bd (Numerics.l218 i) (Numerics.u218 i) (((4:ℝ)*(fa (r*r)))*(fy (r*r))) := Bm (b217 h) (b164 h)
lemma b219 {i:ℕ} {r:ℝ} (h:Cell i r):Bd (Numerics.l219 i) (Numerics.u219 i) ((((2:ℝ)*(r*r))*(((fg (r*r))*(fy1 (r*r)))-((fg1 (r*r))*(fy (r*r)))))-(((4:ℝ)*(fa (r*r)))*(fy (r*r)))) := Bs (b216 h) (b218 h)
lemma b220 {i:ℕ} {r:ℝ} (h:Cell i r):Bd (Numerics.l220 i) (Numerics.u220 i) ((r*r)*((fg (r*r))*(fg (r*r)))) := Bm (b1 h) (b200 h)
lemma b221 {i:ℕ} {r:ℝ} (h:Cell i r):Bd (Numerics.l221 i) (Numerics.u221 i) (0.40600000:ℝ) := Bc _
lemma b222 {i:ℕ} {r:ℝ} (h:Cell i r):Bd (Numerics.l222 i) (Numerics.u222 i) (((5:ℝ)*(cq 5.57950500 (r*r)))*(0.40600000:ℝ)) := Bm (b173 h) (b221 h)
lemma b223 {i:ℕ} {r:ℝ} (h:Cell i r):Bd (Numerics.l223 i) (Numerics.u223 i) (0.76700000:ℝ) := Bc _
lemma b224 {i:ℕ} {r:ℝ} (h:Cell i r):Bd (Numerics.l224 i) (Numerics.u224 i) (((4:ℝ)*(cq 8.96427000 (r*r)))*(0.76700000:ℝ)) := Bm (b176 h) (b223 h)
lemma b225 {i:ℕ} {r:ℝ} (h:Cell i r):Bd (Numerics.l225 i) (Numerics.u225 i) (((1:ℝ)*(cq 15.28810000 (r*r)))*(0:ℝ)) := Bm (b180 h) (b8 h)
lemma b226 {i:ℕ} {r:ℝ} (h:Cell i r):Bd (Numerics.l226 i) (Numerics.u226 i) (1.39300000:ℝ) := Bc _
lemma b227 {i:ℕ} {r:ℝ} (h:Cell i r):Bd (Numerics.l227 i) (Numerics.u227 i) (((1:ℝ)*(cq 16.42269900 (r*r)))*(1.39300000:ℝ)) := Bm (b183 h) (b226 h)
lemma b228 {i:ℕ} {r:ℝ} (h:Cell i r):Bd (Numerics.l228 i) (Numerics.u228 i) ((((5:ℝ)*(cq 5.57950500 (r*r)))*(0.40600000:ℝ))+(((4:ℝ)*(cq 8.96427000 (r*r)))*(0.76700000:ℝ))) := Ba (b222 h) (b224 h)
lemma b229 {i:ℕ} {r:ℝ} (h:Cell i r):Bd (Numerics.l229 i) (Numerics.u229 i) (((((5:ℝ)*(cq 5.57950500 (r*r)))*(0.40600000:ℝ))+(((4:ℝ)*(cq 8.96427000 (r*r)))*(0.76700000:ℝ)))+(((1:ℝ)*(cq 15.28810000 (r*r)))*(0:ℝ))) := Ba (b228 h) (b225 h)
lemma b230 {i:ℕ} {r:ℝ} (h:Cell i r):Bd (Numerics.l230 i) (Numerics.u230 i) ((((((5:ℝ)*(cq 5.57950500 (r*r)))*(0.40600000:ℝ))+(((4:ℝ)*(cq 8.96427000 (r*r)))*(0.76700000:ℝ)))+(((1:ℝ)*(cq 15.28810000 (r*r)))*(0:ℝ)))+(((1:ℝ)*(cq 16.42269900 (r*r)))*(1.39300000:ℝ))) := Ba (b229 h) (b227 h)
lemma b231 {i:ℕ} {r:ℝ} (h:Cell i r):Bd (Numerics.l231 i) (Numerics.u231 i) (((r*r)*((fg (r*r))*(fg (r*r))))*((((((5:ℝ)*(cq 5.57950500 (r*r)))*(0.40600000:ℝ))+(((4:ℝ)*(cq 8.96427000 (r*r)))*(0.76700000:ℝ)))+(((1:ℝ)*(cq 15.28810000 (r*r)))*(0:ℝ)))+(((1:ℝ)*(cq 16.42269900 (r*r)))*(1.39300000:ℝ)))) := Bm (b220 h) (b230 h)
lemma b232 {i:ℕ} {r:ℝ} (h:Cell i r):Bd (Numerics.l232 i) (Numerics.u232 i) (0.24000000:ℝ) := Bc _
lemma b233 {i:ℕ} {r:ℝ} (h:Cell i r):Bd (Numerics.l233 i) (Numerics.u233 i) (((((2:ℝ)*(r*r))*(((fg (r*r))*(fy1 (r*r)))-((fg1 (r*r))*(fy (r*r)))))-(((4:ℝ)*(fa (r*r)))*(fy (r*r))))*(0.24000000:ℝ)) := Bm (b219 h) (b232 h)
lemma b234 {i:ℕ} {r:ℝ} (h:Cell i r):Bd (Numerics.l234 i) (Numerics.u234 i) ((((r*r)*((fg (r*r))*(fg (r*r))))*((((((5:ℝ)*(cq 5.57950500 (r*r)))*(0.40600000:ℝ))+(((4:ℝ)*(cq 8.96427000 (r*r)))*(0.76700000:ℝ)))+(((1:ℝ)*(cq 15.28810000 (r*r)))*(0:ℝ)))+(((1:ℝ)*(cq 16.42269900 (r*r)))*(1.39300000:ℝ))))-(((((2:ℝ)*(r*r))*(((fg (r*r))*(fy1 (r*r)))-((fg1 (r*r))*(fy (r*r)))))-(((4:ℝ)*(fa (r*r)))*(fy (r*r))))*(0.24000000:ℝ))) := Bs (b231 h) (b233 h)
def P0 (t:ℝ):ℝ := (((t*((fg t)*(fg t)))*((((((5:ℝ)*(cq 5.57950500 t))*(0.40600000:ℝ))+(((4:ℝ)*(cq 8.96427000 t))*(0.76700000:ℝ)))+(((1:ℝ)*(cq 15.28810000 t))*(0:ℝ)))+(((1:ℝ)*(cq 16.42269900 t))*(1.39300000:ℝ))))-(((((2:ℝ)*t)*(((fg t)*(fy1 t))-((fg1 t)*(fy t))))-(((4:ℝ)*(fa t))*(fy t)))*(0.24000000:ℝ)))
lemma b235 {i:ℕ} {r:ℝ} (h:Cell i r):Bd (Numerics.l235 i) (Numerics.u235 i) (-1.26200000:ℝ) := Bc _
lemma b236 {i:ℕ} {r:ℝ} (h:Cell i r):Bd (Numerics.l236 i) (Numerics.u236 i) (((5:ℝ)*(cq 5.57950500 (r*r)))*(-1.26200000:ℝ)) := Bm (b173 h) (b235 h)
lemma b237 {i:ℕ} {r:ℝ} (h:Cell i r):Bd (Numerics.l237 i) (Numerics.u237 i) (2.13400000:ℝ) := Bc _
lemma b238 {i:ℕ} {r:ℝ} (h:Cell i r):Bd (Numerics.l238 i) (Numerics.u238 i) (((4:ℝ)*(cq 8.96427000 (r*r)))*(2.13400000:ℝ)) := Bm (b176 h) (b237 h)
lemma b239 {i:ℕ} {r:ℝ} (h:Cell i r):Bd (Numerics.l239 i) (Numerics.u239 i) (-3.26500000:ℝ) := Bc _
lemma b240 {i:ℕ} {r:ℝ} (h:Cell i r):Bd (Numerics.l240 i) (Numerics.u240 i) (((1:ℝ)*(cq 16.42269900 (r*r)))*(-3.26500000:ℝ)) := Bm (b183 h) (b239 h)
lemma b241 {i:ℕ} {r:ℝ} (h:Cell i r):Bd (Numerics.l241 i) (Numerics.u241 i) ((((5:ℝ)*(cq 5.57950500 (r*r)))*(-1.26200000:ℝ))+(((4:ℝ)*(cq 8.96427000 (r*r)))*(2.13400000:ℝ))) := Ba (b236 h) (b238 h)
lemma b242 {i:ℕ} {r:ℝ} (h:Cell i r):Bd (Numerics.l242 i) (Numerics.u242 i) (((((5:ℝ)*(cq 5.57950500 (r*r)))*(-1.26200000:ℝ))+(((4:ℝ)*(cq 8.96427000 (r*r)))*(2.13400000:ℝ)))+(((1:ℝ)*(cq 15.28810000 (r*r)))*(0:ℝ))) := Ba (b241 h) (b225 h)
lemma b243 {i:ℕ} {r:ℝ} (h:Cell i r):Bd (Numerics.l243 i) (Numerics.u243 i) ((((((5:ℝ)*(cq 5.57950500 (r*r)))*(-1.26200000:ℝ))+(((4:ℝ)*(cq 8.96427000 (r*r)))*(2.13400000:ℝ)))+(((1:ℝ)*(cq 15.28810000 (r*r)))*(0:ℝ)))+(((1:ℝ)*(cq 16.42269900 (r*r)))*(-3.26500000:ℝ))) := Ba (b242 h) (b240 h)
lemma b244 {i:ℕ} {r:ℝ} (h:Cell i r):Bd (Numerics.l244 i) (Numerics.u244 i) (((r*r)*((fg (r*r))*(fg (r*r))))*((((((5:ℝ)*(cq 5.57950500 (r*r)))*(-1.26200000:ℝ))+(((4:ℝ)*(cq 8.96427000 (r*r)))*(2.13400000:ℝ)))+(((1:ℝ)*(cq 15.28810000 (r*r)))*(0:ℝ)))+(((1:ℝ)*(cq 16.42269900 (r*r)))*(-3.26500000:ℝ)))) := Bm (b220 h) (b243 h)
lemma b245 {i:ℕ} {r:ℝ} (h:Cell i r):Bd (Numerics.l245 i) (Numerics.u245 i) (-0.20000000:ℝ) := Bc _
lemma b246 {i:ℕ} {r:ℝ} (h:Cell i r):Bd (Numerics.l246 i) (Numerics.u246 i) (((((2:ℝ)*(r*r))*(((fg (r*r))*(fy1 (r*r)))-((fg1 (r*r))*(fy (r*r)))))-(((4:ℝ)*(fa (r*r)))*(fy (r*r))))*(-0.20000000:ℝ)) := Bm (b219 h) (b245 h)
lemma b247 {i:ℕ} {r:ℝ} (h:Cell i r):Bd (Numerics.l247 i) (Numerics.u247 i) ((((r*r)*((fg (r*r))*(fg (r*r))))*((((((5:ℝ)*(cq 5.57950500 (r*r)))*(-1.26200000:ℝ))+(((4:ℝ)*(cq 8.96427000 (r*r)))*(2.13400000:ℝ)))+(((1:ℝ)*(cq 15.28810000 (r*r)))*(0:ℝ)))+(((1:ℝ)*(cq 16.42269900 (r*r)))*(-3.26500000:ℝ))))-(((((2:ℝ)*(r*r))*(((fg (r*r))*(fy1 (r*r)))-((fg1 (r*r))*(fy (r*r)))))-(((4:ℝ)*(fa (r*r)))*(fy (r*r))))*(-0.20000000:ℝ))) := Bs (b244 h) (b246 h)
def P1 (t:ℝ):ℝ := (((t*((fg t)*(fg t)))*((((((5:ℝ)*(cq 5.57950500 t))*(-1.26200000:ℝ))+(((4:ℝ)*(cq 8.96427000 t))*(2.13400000:ℝ)))+(((1:ℝ)*(cq 15.28810000 t))*(0:ℝ)))+(((1:ℝ)*(cq 16.42269900 t))*(-3.26500000:ℝ))))-(((((2:ℝ)*t)*(((fg t)*(fy1 t))-((fg1 t)*(fy t))))-(((4:ℝ)*(fa t))*(fy t)))*(-0.20000000:ℝ)))

-- Left out here: 14 repetitive declarations (b248, b249, b250, …, P2).
lemma b261 {i:ℕ} {r:ℝ} (h:Cell i r):Bd (Numerics.l261 i) (Numerics.u261 i) ((P0 (r*r))*(P0 (r*r))) := Bm (b234 h) (b234 h)
lemma b262 {i:ℕ} {r:ℝ} (h:Cell i r):Bd (Numerics.l262 i) (Numerics.u262 i) ((P1 (r*r))*(P1 (r*r))) := Bm (b247 h) (b247 h)
lemma b263 {i:ℕ} {r:ℝ} (h:Cell i r):Bd (Numerics.l263 i) (Numerics.u263 i) ((P2 (r*r))*(P2 (r*r))) := Bm (b260 h) (b260 h)
lemma b264 {i:ℕ} {r:ℝ} (h:Cell i r):Bd (Numerics.l264 i) (Numerics.u264 i) (((P0 (r*r))*(P0 (r*r)))+((P1 (r*r))*(P1 (r*r)))) := Ba (b261 h) (b262 h)
lemma b265 {i:ℕ} {r:ℝ} (h:Cell i r):Bd (Numerics.l265 i) (Numerics.u265 i) ((((P0 (r*r))*(P0 (r*r)))+((P1 (r*r))*(P1 (r*r))))+((P2 (r*r))*(P2 (r*r)))) := Ba (b264 h) (b263 h)
lemma b266 {i:ℕ} {r:ℝ} (h:Cell i r):Bd (Numerics.l266 i) (Numerics.u266 i) (r*((fg (r*r))*(fg (r*r)))) := Bm (b0 h) (b200 h)
lemma b267 {i:ℕ} {r:ℝ} (h:Cell i r):Bd (Numerics.l267 i) (Numerics.u267 i) ((PP (r*r))+(r*((fg (r*r))*(fg (r*r))))) := Ba (b211 h) (b266 h)
lemma b268 {i:ℕ} {r:ℝ} (h:Cell i r):Bd (Numerics.l268 i) (Numerics.u268 i) (√((((P0 (r*r))*(P0 (r*r)))+((P1 (r*r))*(P1 (r*r))))+((P2 (r*r))*(P2 (r*r))))) := Br (b265 h)
lemma b269 {i:ℕ} {r:ℝ} (h:Cell i r):Bd (Numerics.l269 i) (Numerics.u269 i) (r*(√((((P0 (r*r))*(P0 (r*r)))+((P1 (r*r))*(P1 (r*r))))+((P2 (r*r))*(P2 (r*r)))))) := Bm (b0 h) (b268 h)
lemma b270 {i:ℕ} {r:ℝ} (h:Cell i r):Bd (Numerics.l270 i) (Numerics.u270 i) (((PP (r*r))+(r*((fg (r*r))*(fg (r*r)))))+(r*(√((((P0 (r*r))*(P0 (r*r)))+((P1 (r*r))*(P1 (r*r))))+((P2 (r*r))*(P2 (r*r))))))) := Ba (b267 h) (b269 h)
def ev:Fin 3→ℝ := ![0.24,-0.2,-0.95]
def eu (y:Space) := 0.24*y 0-0.2*y 1-0.95*y 2
def U0 (y:Space) := let t:=‖y‖^2; 2*(fg t*fy1 t-fg1 t*fy t)*eu y-2*fg1 t^2*t-2.0002*fy t^2
def U1 (y:Space) := let t:=‖y‖^2; fg t*(3*fa t+2*t*fa1 t)-2*fg1 t*fa t*t-4*fa t*fy t*eu y
def U2 (y:Space) := let t:=‖y‖^2; -2*fg t*fa t-2*fa t^2
def UU (e:ℝ) (y:Space) := U0 y+U1 y/‖y‖^2*(‖y‖^2/(‖y‖^2+e))+U2 y/‖y‖^2*(‖y‖^2/(‖y‖^2+e))^2
lemma lowU {f} (h:Te f) (i) (c:Space):∃a,HI (fun x=>(U0 (x i-c)+(U1 (x i-c)+U2 (x i-c))/‖x i-c‖^2)*f x^2) a∧a≤∫x,loc i (fun x=>fg (‖x i-c‖^2)) f x := by
 have y:=co i c
 --> y : Co i fun x => x i - c
 have fc:=h.s.continuous
 --> fc : Continuous f
 have c0:Continuous U0:=by unfold U0 eu;/-> ⊢ Continuous fun y => have t := ‖y‖ ^ 2; 2 * (fg t * fy1 t - fg1 t * fy t) * (0.24 * y.ofLp 0 - 0.2 * y.ofLp 1 - 0.95 * y.ofLp 2) - 2 * fg1 t ^ 2 * t - 2.0002 * fy t ^ 2 -/ fun_prop
 have c1:Continuous U1:=by unfold U1 eu;/-> ⊢ Continuous fun y => have t := ‖y‖ ^ 2; fg t * (3 * fa t + 2 * t * fa1 t) - 2 * fg1 t * fa t * t - 4 * fa t * fy t * (0.24 * y.ofLp 0 - 0.2 * y.ofLp 1 - 0.95 * y.ofLp 2) -/ fun_prop
 have c2:Continuous U2:=by unfold U2;/-> ⊢ Continuous fun y => have t := ‖y‖ ^ 2; -2 * fg t * fa t - 2 * fa t ^ 2 -/ fun_prop
 have key (u:Space→ℝ) (cu:Continuous u) (m:ℕ):∃(a:ℝ) (b:ℕ→ℝ),HI (fun x=>u (x i-c)*(1/‖x i-c‖^2*f x^2)) a∧(∀n,HI (fun x=>(‖x i-c‖^2/(‖x i-c‖^2+ep n))^m*(u (x i-c)*(1/‖x i-c‖^2*f x^2))) (b n))∧Tendsto b atTop (𝓝 a) := by
  let F (x:X):=u (x i-c)*(1/‖x i-c‖^2*f x^2)
  have I:Integrable F:=(IntegrableOn.continuousOn_mul (g:=fun x:X=>u (x i-c)) (Continuous.continuousOn (by fun_prop)) (hardy h y (ae1 i c)).1.integrableOn h.c).integrable_of_forall_notMem_eq_zero fun x z=>by simp [(zz z).1]
  have ms n:AEStronglyMeasurable (fun x:X=>(‖x i-c‖^2/(‖x i-c‖^2+ep n))^m*F x) volume:=Measurable.aestronglyMeasurable (by unfold F;/-> n : ℕ  ⊢ Measurable fun x => … -/ fun_prop)
  have b n:∀ᵐ x:X,‖(‖x i-c‖^2/(‖x i-c‖^2+ep n))^m*F x‖≤‖F x‖:=.of_forall fun x=>by
   --> n : ℕ;  x : X  ⊢ ‖(‖x i - c‖ ^ 2 / (‖x i - c‖ ^ 2 + ep n)) ^ m * F x‖ ≤ ‖F x‖
   have:=epp n
   --> this : 0 < ep n
   rw [norm_mul];apply mul_le_of_le_one_left (norm_nonneg _)
   --> ⊢ ‖(‖x i - c‖ ^ 2 / (‖x i - c‖ ^ 2 + ep n)) ^ m‖ ≤ 1
   rw [Real.norm_of_nonneg (by positivity)]
   --> ⊢ (‖x i - c‖ ^ 2 / (‖x i - c‖ ^ 2 + ep n)) ^ m ≤ 1
   exact pow_le_one₀ (by positivity) (div_le_one_of_le₀ (by linarith) (by positivity))
  refine ⟨_,_,hi I,fun n=>hi (I.mono (ms n) (b n)),tendsto_integral_of_dominated_convergence _ ms I.norm b ((ae1 i c).mono fun x z=>?_)⟩
  --> x : X;  z : x i - c ≠ 0
  --> ⊢ Tendsto (fun n => …) atTop (𝓝 (u (x i - c) * (1 / ‖x i - c‖ ^ 2 * f x ^ 2)))
  have p:‖x i-c‖^2≠0:=by positivity
  have z := ((((ept.const_add (‖x i-c‖^2)).inv₀ (by positivity)).const_mul (‖x i-c‖^2)).pow m).mul_const (F x)
  --> z : Tendsto (fun x_1 => (‖x i - c‖ ^ 2 * (‖x i - c‖ ^ 2 + ep x_1)⁻¹) ^ m * F x) atTop (𝓝 ((‖x i - c‖ ^ 2 * (‖x i - c‖ ^ 2 + 0)⁻¹) ^ m * F x))
  rw [add_zero,mul_inv_cancel₀ p,one_pow,one_mul] at z
  --> z : Tendsto (fun x_1 => (‖x i - c‖ ^ 2 * (‖x i - c‖ ^ 2 + ep x_1)⁻¹) ^ m * F x) atTop (𝓝 (F x))
  exact z
 obtain ⟨a,b,A,B,T⟩:=key U1 c1 1
 --> a : ℝ;  b : ℕ → ℝ;  A : HI (fun x => U1 (x i - c) * (1 / ‖x i - c‖ ^ 2 * f x ^ 2)) a
 --> B : ∀ (n : ℕ), HI (fun x => (‖x i - c‖ ^ 2 / (‖x i - c‖ ^ 2 + ep n)) ^ 1 * (U1 (x i - c) * (1 / ‖x i - c‖ ^ 2 * f x ^ 2))) (b n)
 --> T : Tendsto b atTop (𝓝 a)
 obtain ⟨a',b',A',B',T'⟩:=key U2 c2 2
 --> a' : ℝ;  b' : ℕ → ℝ;  A' : HI (fun x => U2 (x i - c) * (1 / ‖x i - c‖ ^ 2 * f x ^ 2)) a'
 --> B' : ∀ (n : ℕ), HI (fun x => (‖x i - c‖ ^ 2 / (‖x i - c‖ ^ 2 + ep n)) ^ 2 * (U2 (x i - c) * (1 / ‖x i - c‖ ^ 2 * f x ^ 2))) (b' n)
 --> T' : Tendsto b' atTop (𝓝 a')
 have I:=hi (f:=fun x=>U0 (x i-c)*f x^2) (by ii h)
 --> I : HI (fun x => U0 (x i - c) * f x ^ 2) (∫ (x : X), U0 (x i - c) * f x ^ 2)
 refine ⟨(∫x:X,U0 (x i-c)*f x^2)+a+a',by convert (I.add A).add A' using 2;ring,le_of_tendsto' ((T.const_add _).add T') fun n=>?_⟩
 --> n : ℕ
 --> ⊢ (∫ (x : X), U0 (x i - c) * f x ^ 2) + b n + b' n ≤ ∫ (x : X), loc i (fun x => fg (‖x i - c‖ ^ 2)) f x
 have p (x:X):‖x i-c‖^2+ep n≠0:=by have:=epp n;positivity
 have g:Sm (fun x=>fg (‖x i-c‖^2)):=fgs.comp y.t
 have z k:Sm (fun x=>(x i-c) k*fa (‖x i-c‖^2)/(‖x i-c‖^2+ep n)+ev k*fy (‖x i-c‖^2)):=(((y.y k).mul (fas.comp y.t)).div (y.t.add contDiff_const) p).add (contDiff_const.mul (fys.comp y.t))
 have dg k x:=(hd g i k x).unique ((fgd _).comp 0 (y.dt k x))
 --> dg : ∀ (k : Fin 3) (x : X), D i k (fun x => fg (‖x i - c‖ ^ 2)) x = fg1 (‖(x + 0 • ee i k) i - c‖ ^ 2) * (2 * (x i - c).ofLp k)
 have dz k x:=(hd (z k) i k x).unique ((((y.dy k x).mul ((fad _).comp 0 (y.dt k x))).div ((y.dt k x).add_const (ep n)) (p _)).add (((fyd _).comp 0 (y.dt k x)).const_mul (ev k)))
 refine le_trans ?_ (ric h g z i (U:=fun x=>U0 (x i-c)+(U1 (x i-c)+U2 (x i-c)*‖x i-c‖^2/(‖x i-c‖^2+ep n))/(‖x i-c‖^2+ep n)) (by fun_prop (disch:=exact p)) fun x=>le_of_eq ?_)
 --> ⊢ … ≤ mean (fun x => U0 (x i - c) + (U1 (x i - c) + U2 (x i - c) * ‖x i - c‖ ^ 2 / (‖x i - c‖ ^ 2 + ep n)) / (‖x i - c‖ ^ 2 + ep n)) f
 · rw [←((I.add (B n)).add (B' n)).2]
   --> ⊢ ∫ (x : X), (fun x => U0 (x i - c) * f x ^ 2 + (‖x i - c‖ ^ 2 / (‖x i - c‖ ^ 2 + ep n)) ^ 1 * (U1 (x i - c) * (1 / ‖x i - c‖ ^ 2 * f x ^ 2)) + (‖x i - c‖ ^ 2 / (‖x i - c‖ ^ 2 + ep n)) ^ 2 * (U2 (x i - c) * (1 / ‖x i - c‖ ^ 2 * f x ^ 2))) x ≤ …
   refine (integral_congr_ae ((ae1 i c).mono fun x z=>?_)).le
   --> x : X;  z : x i - c ≠ 0  ⊢ … = … x * f x ^ 2
   have:=p x;have:=norm_ne_zero_iff.2 z
   --> this✝ : ‖x i - c‖ ^ 2 + ep n ≠ 0;  this : ‖x i - c‖ ≠ 0
   dsimp only;field_simp;/-> ⊢ f x ^ 2 * ((‖x i - c‖ ^ 2 + ep n) * (U0 (x i - c) * (‖x i - c‖ ^ 2 + ep n) + U1 (x i - c)) + ‖x i - c‖ ^ 2 * U2 (x i - c)) = f x ^ 2 * (U0 (x i - c) * (‖x i - c‖ ^ 2 + ep n) ^ 2 + ((‖x i - c‖ ^ 2 + ep n) * U1 (x i - c) + ‖x i - c‖ ^ 2 * U2 (x i - c))) -/ ring
 --> x : X  ⊢ (long)
 · simp only [dg,dz,Pi.mul_apply,Function.comp,zero_smul,add_zero]
   have q:=p x
   --> q : ‖x i - c‖ ^ 2 + ep n ≠ 0  ⊢ (long)
   generalize x i-c=w at q ⊢
   --> w : Space;  q : ‖w‖ ^ 2 + ep n ≠ 0  ⊢ (long)
   simp only [U0,U1,U2,eu,Fin.sum_univ_three,ev,Matrix.cons_val]
   generalize fg _=a,fg1 _=b,fa _=c,fa1 _=d,fy _=e,fy1 _=f
   --> h : Te f✝;  y : Co i fun x => x i - c✝;  fc : Continuous f✝
   --> key : ∀ (u : Space → ℝ), Continuous u → ∀ (m : ℕ), ∃ a b, HI (fun x => u (x i - c✝) * (1 / ‖x i - c✝‖ ^ 2 * f✝ x ^ 2)) a ∧ (∀ (n : ℕ), HI (fun x => (‖x i - c✝‖ ^ 2 / (‖x i - c✝‖ ^ 2 + ep n)) ^ m * (u (x i - c✝) * (1 / ‖x i - c✝‖ ^ 2 * f✝ x ^ 2))) (b n)) ∧ Tendsto b atTop (𝓝 a)
   --> A : HI (fun x => U1 (x i - c✝) * (1 / ‖x i - c✝‖ ^ 2 * f✝ x ^ 2)) a✝
   --> B : ∀ (n : ℕ), HI (fun x => (‖x i - c✝‖ ^ 2 / (‖x i - c✝‖ ^ 2 + ep n)) ^ 1 * (U1 (x i - c✝) * (1 / ‖x i - c✝‖ ^ 2 * f✝ x ^ 2))) (b✝ n)
   --> T : Tendsto b✝ atTop (𝓝 a✝);  A' : HI (fun x => U2 (x i - c✝) * (1 / ‖x i - c✝‖ ^ 2 * f✝ x ^ 2)) a'
   --> B' : ∀ (n : ℕ), HI (fun x => (‖x i - c✝‖ ^ 2 / (‖x i - c✝‖ ^ 2 + ep n)) ^ 2 * (U2 (x i - c✝) * (1 / ‖x i - c✝‖ ^ 2 * f✝ x ^ 2))) (b' n)
   --> I : HI (fun x => U0 (x i - c✝) * f✝ x ^ 2) (∫ (x : X), U0 (x i - c✝) * f✝ x ^ 2)
   --> p : ∀ (x : X), ‖x i - c✝‖ ^ 2 + ep n ≠ 0;  g : Sm fun x => fg (‖x i - c✝‖ ^ 2)
   --> z : ∀ (k : Fin 3), Sm fun x => (x i - c✝).ofLp k * fa (‖x i - c✝‖ ^ 2) / (‖x i - c✝‖ ^ 2 + ep n) + ev k * fy (‖x i - c✝‖ ^ 2)
   --> dg : ∀ (k : Fin 3) (x : X), D i k (fun x => fg (‖x i - c✝‖ ^ 2)) x = fg1 (‖(x + 0 • ee i k) i - c✝‖ ^ 2) * (2 * (x i - c✝).ofLp k)
   --> b c d e f : ℝ  ⊢ (long)
   field_simp
   rw [ns];ring
lemma chord (y R:Space) (d:ℝ) (e:‖R‖^2=d) (p:5.57<d) (h:‖y‖^2≤5.57):1/‖y-R‖≤cq d (‖y‖^2)*(d+y 0*R 0+y 1*R 1+y 2*R 2) := by
 subst e
 --> p : 5.57 < ‖R‖ ^ 2
 --> ⊢ 1 / ‖y - R‖ ≤ cq (‖R‖ ^ 2) (‖y‖ ^ 2) * (‖R‖ ^ 2 + y.ofLp 0 * R.ofLp 0 + y.ofLp 1 * R.ofLp 1 + y.ofLp 2 * R.ofLp 2)
 have l:‖y‖<‖R‖:=by nlinarith [norm_nonneg R]
 have r:0<‖R‖:=(norm_nonneg _).trans_lt l
 have a:=norm_sub_norm_le R y
 --> a : ‖R‖ - ‖y‖ ≤ ‖R - y‖
 rw [norm_sub_rev] at a
 --> a : ‖R‖ - ‖y‖ ≤ ‖y - R‖
 have b:=norm_sub_le y R
 --> b : ‖y - R‖ ≤ ‖y‖ + ‖R‖
 have k:‖y-R‖^2=‖y‖^2+‖R‖^2-2*(y 0*R 0+y 1*R 1+y 2*R 2):=by simp only [ns,PiLp.sub_apply];/-> ⊢ (y.ofLp 0 - R.ofLp 0) ^ 2 + (y.ofLp 1 - R.ofLp 1) ^ 2 + (y.ofLp 2 - R.ofLp 2) ^ 2 = y.ofLp 0 ^ 2 + y.ofLp 1 ^ 2 + y.ofLp 2 ^ 2 + (R.ofLp 0 ^ 2 + R.ofLp 1 ^ 2 + R.ofLp 2 ^ 2) - … -/ ring
 have m:(‖y-R‖-‖R‖)^2≤‖y‖^2:=sq_le_sq' (by linarith) (by linarith)
 rw [cq,min_eq_left h,Real.sqrt_sq r.le,one_div_mul_eq_div,div_le_div_iff₀ (by linarith) (mul_pos r (by linarith))]
 --> ⊢ 1 * (‖R‖ * (‖R‖ ^ 2 - ‖y‖ ^ 2)) ≤ … * ‖y - R‖
 linear_combination (‖y-R‖/2+‖R‖)*m-‖y-R‖/2*k
def cH:Space := !₂[-0.541,0.087,1.955]
def ob (y:Space) := 1/‖y‖^2-(U0 y+(U1 y+U2 y)/‖y‖^2)+fg (‖y‖^2)^2*vn (y+cH)
lemma obb (y:Space) (n:y≠0) (h:‖y‖^2≤5.57):ob y*‖y‖^2≤PP (‖y‖^2)+‖y‖*fg (‖y‖^2)^2+‖y‖*√(P0 (‖y‖^2)^2+P1 (‖y‖^2)^2+P2 (‖y‖^2)^2) := by
 have a:=chord y !₂[0.406,-1.262,-1.955] 5.57950500 (by rw [ns];simp;norm_num) (by norm_num) h
 --> a : 1 / ‖y - !₂[0.406, -1.262, -1.955]‖ ≤ cq 5.57950500 (‖y‖ ^ 2) * (5.57950500 + y.ofLp 0 * !₂[0.406, -1.262, -1.955].ofLp 0 + y.ofLp 1 * !₂[0.406, -1.262, -1.955].ofLp 1 + y.ofLp 2 * !₂[0.406, -1.262, -1.955].ofLp 2)
 have b:=chord y !₂[0.767,2.134,-1.955] 8.96427000 (by rw [ns];simp;norm_num) (by norm_num) h
 --> b : 1 / ‖y - !₂[0.767, 2.134, -1.955]‖ ≤ cq 8.96427000 (‖y‖ ^ 2) * (8.96427000 + y.ofLp 0 * !₂[0.767, 2.134, -1.955].ofLp 0 + y.ofLp 1 * !₂[0.767, 2.134, -1.955].ofLp 1 + y.ofLp 2 * !₂[0.767, 2.134, -1.955].ofLp 2)
 have c:=chord y !₂[0,0,-3.91] 15.28810000 (by rw [ns];simp;norm_num) (by norm_num) h
 --> c : 1 / ‖y - !₂[0, 0, -3.91]‖ ≤ cq 15.28810000 (‖y‖ ^ 2) * (15.28810000 + y.ofLp 0 * !₂[0, 0, -3.91].ofLp 0 + y.ofLp 1 * !₂[0, 0, -3.91].ofLp 1 + y.ofLp 2 * !₂[0, 0, -3.91].ofLp 2)
 have d:=chord y !₂[1.393,-3.265,-1.955] 16.42269900 (by rw [ns];simp;norm_num) (by norm_num) h
 --> d : 1 / ‖y - !₂[1.393, -3.265, -1.955]‖ ≤ cq 16.42269900 (‖y‖ ^ 2) * (16.42269900 + y.ofLp 0 * !₂[1.393, -3.265, -1.955].ofLp 0 + y.ofLp 1 * !₂[1.393, -3.265, -1.955].ofLp 1 + y.ofLp 2 * !₂[1.393, -3.265, -1.955].ofLp 2)
 have v:vn (y+cH)=5/‖y-!₂[0.406,-1.262,-1.955]‖+(4/‖y-!₂[0.767,2.134,-1.955]‖+(1/‖y-!₂[0,0,-3.91]‖+(1/‖y‖+1/‖y-!₂[1.393,-3.265,-1.955]‖))) := by
  simp only [vn,nuclei,List.map_cons,List.map_nil,List.sum_cons,List.sum_nil,add_zero]
  --> ⊢ 5 / ‖y + cH - !₂[-0.135, -1.175, 0]‖ + (4 / ‖y + cH - !₂[0.226, 2.221, 0]‖ + (1 / ‖y + cH - !₂[-0.541, 87e-3, -1.955]‖ + (1 / ‖y + cH - !₂[-0.541, 87e-3, 1.955]‖ + 1 / ‖y + cH - !₂[0.852, -3.178, 0]‖))) = …
  repeat' apply congrArg₂ (fun a b:ℝ=>a+b)
  --> ⊢ 5 / ‖y + cH - !₂[-0.135, -1.175, 0]‖ = 5 / ‖y - !₂[0.406, -1.262, -1.955]‖
  all_goals (congr 2;ext k;fin_cases k <;> simp [cH] <;> ring)
 have cs (a b c:ℝ):y 0*a+y 1*b+y 2*c≤‖y‖*√(a^2+b^2+c^2) := by
  simpa [Fin.sum_univ_three,←ns] using Real.sum_mul_le_sqrt_mul_sqrt Finset.univ (fun k=>y k) ![a,b,c]
 have s:=cs (P0 (‖y‖^2)) (P1 (‖y‖^2)) (P2 (‖y‖^2))
 --> s : y.ofLp 0 * P0 (‖y‖ ^ 2) + y.ofLp 1 * P1 (‖y‖ ^ 2) + y.ofLp 2 * P2 (‖y‖ ^ 2) ≤ ‖y‖ * √(P0 (‖y‖ ^ 2) ^ 2 + P1 (‖y‖ ^ 2) ^ 2 + P2 (‖y‖ ^ 2) ^ 2)
 generalize √(P0 (‖y‖^2)^2+P1 (‖y‖^2)^2+P2 (‖y‖^2)^2)=S at s ⊢
 --> S : ℝ;  s : y.ofLp 0 * P0 (‖y‖ ^ 2) + y.ofLp 1 * P1 (‖y‖ ^ 2) + y.ofLp 2 * P2 (‖y‖ ^ 2) ≤ ‖y‖ * S
 --> ⊢ ob y * ‖y‖ ^ 2 ≤ PP (‖y‖ ^ 2) + ‖y‖ * fg (‖y‖ ^ 2) ^ 2 + ‖y‖ * S
 have n':=norm_ne_zero_iff.2 n
 --> n' : ‖y‖ ≠ 0
 have e:‖y‖^2/‖y‖^2=1:=by field_simp
 have e':‖y‖^2/‖y‖=‖y‖:=by field_simp
 simp only [Matrix.cons_val] at a b c d
 --> a : 1 / ‖y - !₂[0.406, -1.262, -1.955]‖ ≤ cq 5.57950500 (‖y‖ ^ 2) * (5.57950500 + y.ofLp 0 * 0.406 + y.ofLp 1 * -1.262 + y.ofLp 2 * -1.955)
 --> b : 1 / ‖y - !₂[0.767, 2.134, -1.955]‖ ≤ cq 8.96427000 (‖y‖ ^ 2) * (8.96427000 + y.ofLp 0 * 0.767 + y.ofLp 1 * 2.134 + y.ofLp 2 * -1.955)
 --> c : 1 / ‖y - !₂[0, 0, -3.91]‖ ≤ cq 15.28810000 (‖y‖ ^ 2) * (15.28810000 + y.ofLp 0 * 0 + y.ofLp 1 * 0 + y.ofLp 2 * -3.91)
 --> d : 1 / ‖y - !₂[1.393, -3.265, -1.955]‖ ≤ cq 16.42269900 (‖y‖ ^ 2) * (16.42269900 + y.ofLp 0 * 1.393 + y.ofLp 1 * -3.265 + y.ofLp 2 * -1.955)
 linear_combination (norm:=skip) s+(‖y‖^2*fg (‖y‖^2)^2)*(5*a+4*b+c+d)+(1-U1 y-U2 y)*e+fg (‖y‖^2)^2*e'
 simp only [ob,v,PP,P0,P1,P2,U0,U1,U2,eu]
 apply le_of_eq;ring
open Numerics (dw df dh dk dv rr ss pk tst sl)
def Good (y:Space) (j:ℕ) := j<24001∧(j<24000→‖y‖≤rr j∧dw j≤fg (‖y‖^2)^2)∧ob y+ss j+dv j^2*‖y‖^2≤3.2751
lemma good (F:Facts) (y:Space) (n:y≠0):∃j,Good y j := by
 obtain ⟨⟨_,v,s⟩,F,_⟩:=F
 --> left✝ : ∀ i < 24001, 0 ≤ dw i ∧ 0 ≤ dv i ∧ pk i 24000 ≤ 0;  v : dv 24000 = 0
 --> s : ss 24000 + 0.17955 ≤ 3.2751
 --> F : ∀ i < 192000, (dw (i / 8) ≤ 0 ∨ dw (i / 8) ≤ Numerics.l200 i) ∧ Numerics.u270 i ≤ sl i * Numerics.l1 i ∧ Numerics.u270 i ≤ sl i * Numerics.u1 i
 --> right✝ : (∀ i < 24000, ∀ j < i + 1, 0 ≤ tst (dw i + dw j) (dv i * dv j) (rr i + rr j) (pk i j + dv i * dv j * (rr i ^ 2 + rr j ^ 2))) ∧ True
 have p:=norm_pos_iff.2 n
 --> p : 0 < ‖y‖
 rcases le_or_gt 2.36 ‖y‖ with l|l
 --> l : 2.36 ≤ ‖y‖
 · have t:5.5696≤‖y‖^2:=by nlinarith
   exact ⟨24000,by simp,by simp,by simpa [ob,U0,U1,U2,fgz t,faz t,fyz t,v] using (show (‖y‖^2)⁻¹+ss 24000≤3.2751 by have z:=inv_anti₀ (by norm_num) t;norm_num at z;/-> z : (‖y‖ ^ 2)⁻¹ ≤ 625 / 3481 -/ linarith)⟩
 --> l : ‖y‖ < 2.36
 obtain ⟨i,a,b⟩:∃i:ℕ,(i:ℝ)≤‖y‖*(4800000/59)∧‖y‖*(4800000/59)<(i:ℝ)+1:=⟨_,Nat.floor_le (by positivity),Nat.lt_floor_add_one _⟩
 have h:Cell i ‖y‖:=⟨by linarith,by linarith⟩
 have I:i<192000:=by exact_mod_cast (show (i:ℝ)<192000 by linarith)
 obtain ⟨w,u,v⟩:=F i I
 --> w : dw (i / 8) ≤ 0 ∨ dw (i / 8) ≤ Numerics.l200 i;  u : Numerics.u270 i ≤ sl i * Numerics.l1 i
 --> v : Numerics.u270 i ≤ sl i * Numerics.u1 i
 have o:=(b270 h).2;have t:=(b1 h);have W:=(b200 h).1
 --> o : PP (‖y‖ * ‖y‖) + ‖y‖ * (fg (‖y‖ * ‖y‖) * fg (‖y‖ * ‖y‖)) + ‖y‖ * √(P0 (‖y‖ * ‖y‖) * P0 (‖y‖ * ‖y‖) + P1 (‖y‖ * ‖y‖) * P1 (‖y‖ * ‖y‖) + P2 (‖y‖ * ‖y‖) * P2 (‖y‖ * ‖y‖)) ≤ Numerics.u270 i
 --> t : Bd (Numerics.l1 i) (Numerics.u1 i) (‖y‖ * ‖y‖)
 --> W : Numerics.l200 i ≤ fg (‖y‖ * ‖y‖) * fg (‖y‖ * ‖y‖)
 simp only [←sq] at o t W
 --> o : PP (‖y‖ ^ 2) + ‖y‖ * fg (‖y‖ ^ 2) ^ 2 + ‖y‖ * √(P0 (‖y‖ ^ 2) ^ 2 + P1 (‖y‖ ^ 2) ^ 2 + P2 (‖y‖ ^ 2) ^ 2) ≤ Numerics.u270 i
 --> t : Bd (Numerics.l1 i) (Numerics.u1 i) (‖y‖ ^ 2);  W : Numerics.l200 i ≤ fg (‖y‖ ^ 2) ^ 2
 refine ⟨i/8,by omega,fun _=>⟨?_,w.elim (·.trans (sq_nonneg _)) (·.trans W)⟩,?_⟩
 --> x✝ : i / 8 < 24000  ⊢ ‖y‖ ≤ rr (i / 8)
 · have:(i:ℝ)+1≤8*((i/8:ℕ)+1):=by exact_mod_cast (show i+1≤8*(i/8+1) by omega)
   unfold rr;/-> ⊢ ‖y‖ ≤ 2.36 * (↑(i / 8) + 1) / 24000 -/ linarith
 --> ⊢ ob y + ss (i / 8) + dv (i / 8) ^ 2 * ‖y‖ ^ 2 ≤ 3.2751
 have k:=le_of_mul_le_mul_right ((((obb y n (by nlinarith only [p,l])).trans o).trans (le_min u v)).trans (Bk t _).1) (by positivity)
 --> k : ob y ≤ sl i
 unfold sl at k
 --> k : ob y ≤ 3.2751 - ss (i / 8) - dv (i / 8) ^ 2 * Numerics.u1 i
 linear_combination k+dv (i/8)^2*t.2
lemma tstok {w b d m s:ℝ} (h:0≤tst w b d m) (w0:0≤w) (b0:0≤b) (s0:0<s) (l:s≤d):m-b*s^2≤w/s := by
 rw [le_div_iff₀ s0]
 --> ⊢ (m - b * s ^ 2) * s ≤ w
 simp only [tst,le_max_iff,le_min_iff] at h
 --> h : 0 ≤ 27 * b * w ^ 2 - 4 * m ^ 3 ∨ 0 ≤ w - 2 * b * d ^ 3 ∧ 0 ≤ w + b * d ^ 3 - m * d
 rcases h with h|⟨h,k⟩
 --> h : 0 ≤ 27 * b * w ^ 2 - 4 * m ^ 3
 · have:(m*s)^3≤(w+b*s^3)^3:=by linear_combination s^3/4*h+(w+b*s^3/4)*sq_nonneg (w-2*b*s^3)
   linarith [le_of_pow_le_pow_left₀ (by norm_num) (by positivity) this]
 --> h : 0 ≤ w - 2 * b * d ^ 3;  k : 0 ≤ w + b * d ^ 3 - m * d
 have d0:=s0.trans_le l
 --> d0 : 0 < d
 have a:b*s*d*(d+s)≤b*d*d*(d+d):=by gcongr
 have c:0≤(d-s)*(w-b*s*d*(d+s)):=mul_nonneg (by linarith) (by linarith)
 apply le_of_mul_le_mul_left _ d0
 --> ⊢ d * ((m - b * s ^ 2) * s) ≤ d * w
 linear_combination c+s*k
def kp (y z:Space) (i j:ℕ) := pk i j+2*dv i*dv j*(y 0*z 0+y 1*z 1+y 2*z 2)
lemma pairb (F:Facts) {y z i j} (a:Good y i) (b:Good z j) (n:y-z≠0):kp y z i j≤(fg (‖y‖^2)^2+fg (‖z‖^2)^2)/‖y-z‖ := by
 wlog l:j ≤ i generalizing y z i j
 --> this : ∀ {y z : Space} {i j : ℕ}, Good y i → Good z j → y - z ≠ 0 → j ≤ i → kp y z i j ≤ (fg (‖y‖ ^ 2) ^ 2 + fg (‖z‖ ^ 2) ^ 2) / ‖y - z‖
 --> l : ¬j ≤ i
 · have:=this b a (sub_ne_zero.2 (sub_ne_zero.1 n).symm) (by omega)
   --> this : kp z y j i ≤ (fg (‖z‖ ^ 2) ^ 2 + fg (‖y‖ ^ 2) ^ 2) / ‖z - y‖
   rw [norm_sub_rev] at this;unfold kp pk at *;linear_combination this
 --> l : j ≤ i
 obtain ⟨⟨P,v,_⟩,_,F,_⟩:=F
 --> P : ∀ i < 24001, 0 ≤ dw i ∧ 0 ≤ dv i ∧ pk i 24000 ≤ 0;  v : dv 24000 = 0
 --> right✝¹ : ss 24000 + 0.17955 ≤ 3.2751
 --> left✝ : ∀ i < 192000, (dw (i / 8) ≤ 0 ∨ dw (i / 8) ≤ Numerics.l200 i) ∧ Numerics.u270 i ≤ sl i * Numerics.l1 i ∧ Numerics.u270 i ≤ sl i * Numerics.u1 i
 --> F : ∀ i < 24000, ∀ j < i + 1, 0 ≤ tst (dw i + dw j) (dv i * dv j) (rr i + rr j) (pk i j + dv i * dv j * (rr i ^ 2 + rr j ^ 2))
 --> right✝ : True
 obtain ⟨wi,vi,_⟩:=P i a.1
 --> wi : 0 ≤ dw i;  vi : 0 ≤ dv i;  right✝ : pk i 24000 ≤ 0
 obtain ⟨wj,vj,q⟩:=P j b.1
 --> wj : 0 ≤ dw j;  vj : 0 ≤ dv j;  q : pk j 24000 ≤ 0
 by_cases e:i=24000
 --> e : i = 24000
 · refine le_trans (b:=0) ?_ (by positivity)
   --> ⊢ kp y z i j ≤ 0
   simp only [kp,pk,e,v] at q ⊢;/-> q : df j + df 24000 + 2 * (dh j * dh 24000 + dk j * dk 24000) ≤ 0  ⊢ df 24000 + df j + 2 * (dh 24000 * dh j + dk 24000 * dk j) + 2 * 0 * dv j * (y.ofLp 0 * z.ofLp 0 + y.ofLp 1 * z.ofLp 1 + y.ofLp 2 * z.ofLp 2) ≤ 0 -/ linarith
 --> e : ¬i = 24000
 have I:i<24000:=by have:=a.1;/-> this : i < 24001 -/ omega
 obtain ⟨r,w⟩:=a.2.1 I
 --> r : ‖y‖ ≤ rr i;  w : dw i ≤ fg (‖y‖ ^ 2) ^ 2
 obtain ⟨r',w'⟩:=b.2.1 (by omega)
 --> r' : ‖z‖ ≤ rr j;  w' : dw j ≤ fg (‖z‖ ^ 2) ^ 2
 have t:=tstok (F i I j (by omega)) (by positivity) (by positivity) (norm_pos_iff.2 n) ((norm_sub_le _ _).trans (add_le_add r r'))
 --> t : pk i j + dv i * dv j * (rr i ^ 2 + rr j ^ 2) - dv i * dv j * ‖y - z‖ ^ 2 ≤ (dw i + dw j) / ‖y - z‖
 have k:‖y-z‖^2=‖y‖^2+‖z‖^2-2*(y 0*z 0+y 1*z 1+y 2*z 2):=by simp only [ns,PiLp.sub_apply];/-> ⊢ (y.ofLp 0 - z.ofLp 0) ^ 2 + (y.ofLp 1 - z.ofLp 1) ^ 2 + (y.ofLp 2 - z.ofLp 2) ^ 2 = y.ofLp 0 ^ 2 + y.ofLp 1 ^ 2 + y.ofLp 2 ^ 2 + (z.ofLp 0 ^ 2 + z.ofLp 1 ^ 2 + z.ofLp 2 ^ 2) - … -/ ring
 have s:‖y‖^2+‖z‖^2≤rr i^2+rr j^2:=by gcongr
 unfold kp;/-> ⊢ pk i j + 2 * dv i * dv j * (y.ofLp 0 * z.ofLp 0 + y.ofLp 1 * z.ofLp 1 + y.ofLp 2 * z.ofLp 2) ≤ … -/ linear_combination t+(dv i*dv j)*(k+s)+(1/‖y-z‖)*(w+w')
lemma point (F:Facts) (y:X) (a:∀i,y i≠0) (b:∀i j,j≠i→y i-y j≠0):∑i,(ob (y i)-fg (‖y i‖^2)^2*∑j,1/‖y i-y j‖)≤11*3.2751 := by
 choose m G using fun i=>good F _ (a i)
 --> m : Fin 11 → ℕ;  G : ∀ (i : Fin 11), Good (y i) (m i)
 let K i j:=kp (y i) (y j) (m i) (m j)
 let R i j:=fg (‖y i‖^2)^2*(1/‖y i-y j‖)
 have p i j:K i j≤R i j+R j i+if j=i then K i i else 0 := by
  split_ifs with e
  --> e : j = i  ⊢ K i j ≤ R i j + R j i + K i i
  · simp [e,R]
  --> e : ¬j = i  ⊢ K i j ≤ R i j + R j i + 0
  simp only [K,R,norm_sub_rev (y j)];/-> ⊢ kp (y i) (y j) (m i) (m j) ≤ fg (‖y i‖ ^ 2) ^ 2 * (1 / ‖y i - y j‖) + fg (‖y j‖ ^ 2) ^ 2 * (1 / ‖y i - y j‖) + 0 -/ linear_combination pairb F (G i) (G j) (b i j e)
 have S {u v:Fin 11→ℝ} (p:∀i,u i≤v i):∑i,u i≤∑i,v i := Finset.sum_le_sum fun i _=>p i
 have u:=S fun i=>S (p i)
 --> u : ∑ i, ∑ i_1, K i i_1 ≤ ∑ i, ∑ i_1, (R i i_1 + R i_1 i + if i_1 = i then K i i else 0)
 simp only [Finset.sum_add_distrib,Finset.sum_ite_eq',Finset.mem_univ,if_true] at u
 --> u : ∑ i, ∑ i_1, K i i_1 ≤ ∑ x, ∑ x_1, R x x_1 + ∑ x, ∑ x_1, R x_1 x + ∑ x, K x x
 rw [Finset.sum_comm (f:=fun i j=>R j i)] at u
 --> u : ∑ i, ∑ i_1, K i i_1 ≤ ∑ x, ∑ x_1, R x x_1 + ∑ y, ∑ x, R y x + ∑ x, K x x
 have q (v:Fin 11→ℝ):0≤∑i,∑j,v i*v j:=by rw [←Finset.sum_mul_sum];/-> ⊢ 0 ≤ (∑ i, v i) * ∑ j, v j -/ exact mul_self_nonneg _
 let z k i:=dv (m i)*y i k
 have e i j:K i j=df (m i)+df (m j)+2*(dh (m i)*dh (m j)+dk (m i)*dk (m j)+z 0 i*z 0 j+z 1 i*z 1 j+z 2 i*z 2 j):=by simp only [K,kp,pk,z];/-> ⊢ df (m i) + df (m j) + 2 * (dh (m i) * dh (m j) + dk (m i) * dk (m j)) + 2 * dv (m i) * dv (m j) * ((y i).ofLp 0 * (y j).ofLp 0 + (y i).ofLp 1 * (y j).ofLp 1 + (y i).ofLp 2 * (y j).ofLp 2) = df (m i) + df (m j) + 2 * (… + dv (m i) * (y i).ofLp 0 * (dv (m j) * (y j).ofLp 0) + dv (m i) * (y i).ofLp 1 * (dv (m j) * (y j).ofLp 1) + dv (m i) * (y i).ofLp 2 * (dv (m j) * (y j).ofLp 2)) -/ ring
 have v:22*∑i,df (m i)≤∑i,∑j,K i j:=by
  simp only [e,Finset.sum_add_distrib,←Finset.mul_sum,Finset.sum_const,Finset.card_fin,nsmul_eq_mul,Nat.cast_ofNat] at q ⊢
  --> q : ∀ (v : Fin 11 → ℝ), 0 ≤ ∑ x, v x * ∑ i, v i
  --> ⊢ 22 * ∑ i, df (m i) ≤ 11 * ∑ i, df (m i) + 11 * ∑ i, df (m i) + 2 * (∑ x, dh (m x) * ∑ i, dh (m i) + ∑ x, dk (m x) * ∑ i, dk (m i) + ∑ x, z 0 x * ∑ i, z 0 i + ∑ x, z 1 x * ∑ i, z 1 i + ∑ x, z 2 x * ∑ i, z 2 i)
  linarith [q fun i=>dh (m i),q fun i=>dk (m i),q (z 0),q (z 1),q (z 2)]
 have o i:2*ob (y i)+K i i≤2*3.2751+22*df (m i):=by
  have:=(G i).2.2
  --> this : ob (y i) + ss (m i) + dv (m i) ^ 2 * ‖y i‖ ^ 2 ≤ 3.2751
  simp only [ss,ns,K,kp,pk] at this ⊢;/-> this : ob (y i) + (dh (m i) ^ 2 + dk (m i) ^ 2 - 10 * df (m i)) + dv (m i) ^ 2 * ((y i).ofLp 0 ^ 2 + (y i).ofLp 1 ^ 2 + (y i).ofLp 2 ^ 2) ≤ 3.2751  ⊢ 2 * ob (y i) + (df (m i) + df (m i) + 2 * (dh (m i) * dh (m i) + dk (m i) * dk (m i)) + 2 * dv (m i) * dv (m i) * ((y i).ofLp 0 * (y i).ofLp 0 + (y i).ofLp 1 * (y i).ofLp 1 + (y i).ofLp 2 * (y i).ofLp 2)) ≤ 2 * 3.2751 + 22 * df (m i) -/ linarith
 have w:=S o
 --> w : ∑ i, (2 * ob (y i) + K i i) ≤ ∑ i, (2 * 3.2751 + 22 * df (m i))
 simp only [Finset.sum_add_distrib,←Finset.mul_sum,Finset.sum_const,Finset.card_fin,nsmul_eq_mul,Nat.cast_ofNat,R] at w u
 --> w : 2 * ∑ i, ob (y i) + ∑ x, K x x ≤ 2 * (11 * 3.2751) + 22 * ∑ i, df (m i)
 --> u : ∑ i, ∑ i_1, K i i_1 ≤ ∑ x, fg (‖y x‖ ^ 2) ^ 2 * ∑ i, 1 / ‖y x - y i‖ + ∑ x, fg (‖y x‖ ^ 2) ^ 2 * ∑ i, 1 / ‖y x - y i‖ + ∑ x, K x x
 rw [Finset.sum_sub_distrib];/-> ⊢ ∑ x, ob (y x) - ∑ x, fg (‖y x‖ ^ 2) ^ 2 * ∑ j, 1 / ‖y x - y j‖ ≤ 11 * 3.2751 -/ linarith
lemma both (F:Facts):0≤quantity∧quantity≤11*3.2751+0.00001 := by
 refine fini _ _ (fun f=>by unfold mean;positivity) ?_
 --> ⊢ ∃ e > 0, ∀ (f : (Fin 11 → Space) → ℝ), M.IsState f → Q f ≤ e → mean (fun x => ∑ i, 1 / ‖x i - !₂[-0.541, 87e-3, 1.955]‖ ^ 2) f ≤ 11 * 3.2751 + 1e-5
 have s:ContDiff ℝ (⊤:ℕ∞) (fun y:Space=>fg (‖y-cH‖^2)):=fgs.comp ((contDiff_id.sub contDiff_const).norm_sq ℝ)
 obtain ⟨e,e0,E⟩:=EL s (HasCompactSupport.intro (isCompact_closedBall cH 3) fun y h=>(fgz (by simp [dist_eq_norm] at h;nlinarith)).1)
 --> e : ℝ;  e0 : e > 0
 --> E : ∀ (f : (Fin 11 → Space) → ℝ), M.IsState f → Q f ≤ e → ∑ i, ((∫ (x : X), loc i (fun x => fg (‖x i - cH‖ ^ 2)) f x) + mean (vi i) fun x => fg (‖x i - cH‖ ^ 2) * f x) ≤ 1e-5
 refine ⟨e,e0,fun f H q=>?_⟩
 --> f : (Fin 11 → Space) → ℝ;  H : M.IsState f;  q : Q f ≤ e
 have h:=ste H
 --> h : Te f
 have E:=E f H q
 --> E : ∑ i, ((∫ (x : X), loc i (fun x => fg (‖x i - cH‖ ^ 2)) f x) + mean (vi i) fun x => fg (‖x i - cH‖ ^ 2) * f x) ≤ 1e-5
 choose a A B using fun i=>lowU h i cH
 --> a : Fin 11 → ℝ
 --> A : ∀ (i : Fin 11), HI (fun x => (U0 (x i - cH) + (U1 (x i - cH) + U2 (x i - cH)) / ‖x i - cH‖ ^ 2) * f x ^ 2) (a i)
 --> B : ∀ (i : Fin 11), a i ≤ ∫ (x : X), loc i (fun x => fg (‖x i - cH‖ ^ 2)) f x
 have I:Integrable (fun x:X=>(∑i,1/‖x i-cH‖^2)*f x^2):=by
  simp only [Finset.sum_mul];/-> ⊢ Integrable (fun x => ∑ i, 1 / ‖x i - cH‖ ^ 2 * f x ^ 2) volume -/ exact integrable_finset_sum _ fun i _=>(hardy h (co i cH) (ae1 i cH)).1
 have J:=(hi I).ae ((HI.sum fun i=>(A i).add ((h.m (g:=fun x=>fg (‖x i-cH‖^2)) (fgs.comp (co i cH).t)).v i)).add (h.n.mul (11*3.2751))) (by
  --> ⊢ ∀ᵐ (x : X), (∑ i, 1 / ‖x i - cH‖ ^ 2) * f x ^ 2 ≤ ∑ i, ((U0 (x i - cH) + (U1 (x i - cH) + U2 (x i - cH)) / ‖x i - cH‖ ^ 2) * f x ^ 2 + vi i x * (fg (‖x i - cH‖ ^ 2) * f x) ^ 2) + 11 * 3.2751 * f x ^ 2
  have z:∀ᵐ x:X,∀i j,j≠i→x i-x j≠0:=by simp only [Filter.eventually_all];/-> ⊢ ∀ (i i_1 : Fin 11), i_1 ≠ i → ∀ᵐ (x : X), x i - x i_1 ≠ 0 -/ exact fun i j=>ae2
  filter_upwards [z,ae_all_iff.2 fun i=>ae1 i cH] with x u v
  --> x : X;  u : ∀ (i j : Fin 11), j ≠ i → x i - x j ≠ 0;  v : ∀ (i : Fin 11), x i - cH ≠ 0
  have p:=mul_le_mul_of_nonneg_right (point F (fun i=>x i-cH) v (by simpa using u)) (sq_nonneg (f x))
  --> p : (∑ i, (ob (x i - cH) - fg (‖x i - cH‖ ^ 2) ^ 2 * ∑ j, 1 / ‖x i - cH - (x j - cH)‖)) * f x ^ 2 ≤ 11 * 3.2751 * f x ^ 2
  rw [←sub_le_iff_le_add'];refine le_trans (le_of_eq ?_) p
  --> ⊢ (∑ i, 1 / ‖x i - cH‖ ^ 2) * f x ^ 2 - … = (∑ i, (ob (x i - cH) - fg (‖x i - cH‖ ^ 2) ^ 2 * ∑ j, 1 / ‖x i - cH - (x j - cH)‖)) * f x ^ 2
  rw [Finset.sum_mul,Finset.sum_mul,←Finset.sum_sub_distrib]
  --> ⊢ ∑ x_1, (1 / ‖x x_1 - cH‖ ^ 2 * f x ^ 2 - ((U0 (x x_1 - cH) + (U1 (x x_1 - cH) + U2 (x x_1 - cH)) / ‖x x_1 - cH‖ ^ 2) * f x ^ 2 + vi x_1 x * (fg (‖x x_1 - cH‖ ^ 2) * f x) ^ 2)) = ∑ i, … * f x ^ 2
  refine Finset.sum_congr rfl fun i _=>?_
  --> i : Fin 11;  x✝ : i ∈ Finset.univ
  --> ⊢ 1 / ‖x i - cH‖ ^ 2 * f x ^ 2 - ((U0 (x i - cH) + (U1 (x i - cH) + U2 (x i - cH)) / ‖x i - cH‖ ^ 2) * f x ^ 2 + vi i x * (fg (‖x i - cH‖ ^ 2) * f x) ^ 2) = …
  simp only [ob,vi,sub_add_cancel,sub_sub_sub_cancel_right];/-> ⊢ 1 / ‖x i - cH‖ ^ 2 * f x ^ 2 - (… + (∑ j, 1 / ‖x i - x j‖ - vn (x i)) * (fg (‖x i - cH‖ ^ 2) * f x) ^ 2) = (1 / ‖x i - cH‖ ^ 2 - (U0 (x i - cH) + (U1 (x i - cH) + U2 (x i - cH)) / ‖x i - cH‖ ^ 2) + fg (‖x i - cH‖ ^ 2) ^ 2 * vn (x i) - fg (‖x i - cH‖ ^ 2) ^ 2 * ∑ j, 1 / ‖x i - x j‖) * f x ^ 2 -/ ring)
 --> J : ∫ (x : X), (∑ i, 1 / ‖x i - cH‖ ^ 2) * f x ^ 2 ≤ ∑ i, (a i + mean (vi i) fun x => fg (‖x i - cH‖ ^ 2) * f x) + 11 * 3.2751 * NN f
 refine J.trans ?_
 --> ⊢ ∑ i, (a i + mean (vi i) fun x => fg (‖x i - cH‖ ^ 2) * f x) + 11 * 3.2751 * NN f ≤ 11 * 3.2751 + 1e-5
 simp only [Finset.sum_add_distrib,stn H] at E ⊢
 --> E : ((∑ x, ∫ (x_1 : X), loc x (fun x_2 => fg (‖x_2 x - cH‖ ^ 2)) f x_1) + ∑ x, mean (vi x) fun x_1 => fg (‖x_1 x - cH‖ ^ 2) * f x_1) ≤ 1e-5
 --> ⊢ (∑ x, a x + ∑ x, mean (vi x) fun x_1 => fg (‖x_1 x - cH‖ ^ 2) * f x_1) + 11 * 3.2751 * 1 ≤ 11 * 3.2751 + 1e-5
 linarith [Finset.sum_le_sum (s:=.univ) fun i _=>B i]
theorem main : Facts → Claim (0) ∧ ¬Claim (36.0262) :=
 fun F=>⟨(both F).1,by unfold Claim;/-> ⊢ ¬36.0262 ≤ quantity -/ linarith [(both F).2]⟩
```
